# Energy of the icosahedral cluster Ar₁₃: bounds proved in Lean

## Problem

I want rigorous lower and upper bounds on the ground-state energy of the icosahedral cluster Ar₁₃, in hartree. It has 234 electrons, whose total spin is free. The Hamiltonian is the nonrelativistic Coulomb one, with fixed point nuclei, and the energy includes their repulsion. The Lean file below gives their positions in bohr.

## Result

The exact value is between -7172.1683 and -6845.302. The bounds differ by 4.6% of the size of the lower one.

## The claim in Lean 4

```lean
import Mathlib

open MeasureTheory

abbrev Space := EuclideanSpace ℝ (Fin 3)

/-- `N` quantum particles: their masses, their potential energy, and a condition on their wave function. -/
structure Particles (N : ℕ) where
  mass : Fin N → ℝ
  potential : (Fin N → Space) → ℝ
  Allowed : ((Fin N → Space) → ℝ) → Prop

def Particles.IsState {N : ℕ} (S : Particles N) (ψ : (Fin N → Space) → ℝ) : Prop :=
  ContDiff ℝ (⊤ : ℕ∞) ψ ∧ HasCompactSupport ψ ∧ S.Allowed ψ ∧ ∫ x, ψ x ^ 2 = 1

noncomputable def kinetic {N : ℕ} (mass : Fin N → ℝ) (ψ : (Fin N → Space) → ℝ)
    (x : Fin N → Space) : ℝ :=
  ∑ i, ∑ k, fderiv ℝ ψ x (Pi.single i (EuclideanSpace.single k 1)) ^ 2 / (2 * mass i)

noncomputable def Particles.energy {N : ℕ} (S : Particles N) (ψ : (Fin N → Space) → ℝ) : ℝ :=
  ∫ x, (kinetic S.mass ψ x + S.potential x * ψ x ^ 2)

noncomputable def Particles.groundEnergy {N : ℕ} (S : Particles N) : ℝ :=
  sInf (S.energy '' {ψ | S.IsState ψ})

/-- The Pauli principle for electrons, of which the first `up` have spin up and the rest spin down. -/
def Pauli {N : ℕ} (up : ℕ) (ψ : (Fin N → Space) → ℝ) : Prop :=
  ∀ i j : Fin N, i ≠ j → (i.val < up ↔ j.val < up) → ∀ x, ψ (x ∘ Equiv.swap i j) = -ψ x

/-- The Coulomb energy of electrons at `x`, among nuclei given as (charge, position). -/
noncomputable def coulomb {N : ℕ} (nuclei : List (ℝ × Space)) (x : Fin N → Space) : ℝ :=
  ∑ i, ((∑ j ∈ Finset.Iio i, 1 / ‖x i - x j‖) - (nuclei.map fun n => n.1 / ‖x i - n.2‖).sum)

/-- The Coulomb repulsion of the nuclei, with each pair counted once. -/
noncomputable def nuclearRepulsion : List (ℝ × Space) → ℝ
  | [] => 0
  | n :: rest => (rest.map fun m => n.1 * m.1 / ‖n.2 - m.2‖).sum + nuclearRepulsion rest

/-- `N` electrons, `up` of them with spin up, among fixed nuclei. -/
noncomputable def molecule (N up : ℕ) (nuclei : List (ℝ × Space)) : Particles N where
  mass _ := 1
  potential x := coulomb nuclei x + nuclearRepulsion nuclei
  Allowed := Pauli up

/-- The same particles, with a further condition on their wave function. -/
def Particles.restrict {N : ℕ} (S : Particles N) (P : ((Fin N → Space) → ℝ) → Prop) : Particles N :=
  { S with Allowed := fun ψ => S.Allowed ψ ∧ P ψ }

/-- The same particles, with `V` added to their potential energy. -/
def Particles.perturb {N : ℕ} (S : Particles N) (V : (Fin N → Space) → ℝ) : Particles N :=
  { S with potential := fun x => S.potential x + V x }

/-- The energy levels, by the min-max principle. They are counted from 0, with multiplicity. -/
noncomputable def Particles.level {N : ℕ} (S : Particles N) (k : ℕ) : ℝ :=
  sInf {E | ∃ ψ : Fin (k + 1) → (Fin N → Space) → ℝ, ∀ c : Fin (k + 1) → ℝ, ∑ a, c a ^ 2 = 1 →
    S.IsState (∑ a, c a • ψ a) ∧ S.energy (∑ a, c a • ψ a) ≤ E}

noncomputable def mean {N : ℕ} (f ψ : (Fin N → Space) → ℝ) : ℝ :=
  ∫ x, f x * ψ x ^ 2

/-- The value of `A` in the ground state, or its least value if there are several: the lower limit of
`A ψ` as the energy of `ψ` tends to the lowest. -/
noncomputable def Particles.groundValue {N : ℕ} (S : Particles N) (A : ((Fin N → Space) → ℝ) → ℝ) : ℝ :=
  sSup {a | ∃ ε > 0, ∀ ψ, S.IsState ψ → S.energy ψ ≤ S.groundEnergy + ε → a ≤ A ψ}

noncomputable def nuclei : List (ℝ × Space) :=
  [(18, !₂[0, 0, 0]), (18, !₂[-6.04, 0, -3.733]), (18, !₂[0, 3.733, -6.04]),
   (18, !₂[0, -3.733, 6.04]), (18, !₂[6.04, 0, 3.733]), (18, !₂[0, 3.733, 6.04]),
   (18, !₂[-3.733, 6.04, 0]), (18, !₂[3.733, -6.04, 0]), (18, !₂[0, -3.733, -6.04]),
   (18, !₂[6.04, 0, -3.733]), (18, !₂[3.733, 6.04, 0]), (18, !₂[-3.733, -6.04, 0]),
   (18, !₂[-6.04, 0, 3.733])]

noncomputable def quantity : ℝ :=
  (molecule 234 117 nuclei).groundEnergy

def Claim (bound : ℝ) : Prop :=
  bound ≤ quantity
```

## Numerical facts

These assertions were checked in ball arithmetic. The proof assumes them, as the proposition `Facts` about exact real numbers, with their definitions in the namespace `Numerics`. A body of `...` stands for an array in the certificate.

```python
bits = 448
def sb(j: Nat) -> Real: ...
def sc(j: Nat) -> Real: ...
def mu() -> Real: ...
def sB() -> Real: ...
def z0() -> Real: ...
def zt(j: Nat) -> Real: ...
def zs(j: Nat) -> Real: ...
def ca(j: Nat) -> Real: ...
def ms(j: Nat) -> Real: ...
def kk(j: Nat) -> Real: ...
def al(l: Nat, j: Nat) -> Real: ...
def be(l: Nat, j: Nat) -> Real: ...
def ww(l: Nat, k: Nat, j: Nat) -> Real: ...
def Z(r: Real) -> Real:
    return z0()+sum(zs(j)*(max(zt(j),min(r,zt(j+1)))-zt(j)) for j in range(800))
def F(a: Real, t: Real) -> Real:
    return 3*min(t,a)**2/(4*a)-min(t,a)**4/(8*a**3)+t-min(t,a)
def Q(a: Real, b: Real, r: Real) -> Real:
    return (F(a,r+b)-F(a,abs(r-b)))/(2*b)
def gd(i: Nat) -> Real:
    return 227/64*(real(i)/400000)**2
def hh(i: Nat) -> Real:
    return ms(i+1)-ms(i)
def pt(i: Nat, j: Nat) -> Real:
    return ms(i)+hh(i)*j/500
@table(1500,500)
def zl(i: Nat, j: Nat) -> Real:
    return Z(pt(i,j))-5*pt(i,j+1)
def la(l: Nat) -> Real:
    return real(l)*(real(l)+1)/2
def ln(l: Nat, i: Nat, x: Real) -> Real:
    return al(l,i)+be(l,i)*(x-(ms(i)+ms(i+1))/2)
def A2(l: Nat, i: Nat) -> Real:
    return al(l,i)-abs(be(l,i))*hh(i)**2*kk(i)/8
def KA(l: Nat, i: Nat) -> Real:
    return 1/2-abs(be(l,i))*hh(i)**2/(8*kk(i))+min(A2(l,i),0)*hh(i)**2/2
def eg(l: Nat, i: Nat) -> Real:
    return 2*KA(l,i)/hh(i) if i<1500 else 0
def pd(l: Nat, i: Nat) -> Real:
    return A2(l,i//2)*hh(i//2)+2*eg(l,i//2) if i%2==1 else (1/(2*ms(0))-10 if i==0 else eg(l,i//2-1))+eg(l,i//2)
@table(3,3,3001)
def vv(l: Nat, k: Nat, i: Nat) -> Real:
    return ww(l,k,i//2)*hh(i//2) if i%2==1 else 0
def MM(l: Nat, i: Nat, j: Nat) -> Real:
    return (pd(l,i)-(eg(l,1500)+32/227 if i==3000 else 0) if j==i else 0)-(2*eg(l,i//2) if j==i+1 else 0)+sum(vv(l,k,i)*vv(l,k,j) for k in range(3))
def wn(l: Nat) -> Real:
    return sum(ww(l,k,i)**2*hh(i) for k in range(3) for i in range(1500))
DS = sum(sc(i)*sum(sc(j)*(1/max(sb(i),sb(j))) for j in range(300)) for i in range(300))
assert all(0<=zs(j) for j in range(800))
assert all(0<=sc(j) and 0<sb(j) and sb(j)<=sB() for j in range(300))
assert sum(sc(j) for j in range(300))==18
assert sB()<227/64 and mu()<= -(3/5/(227/64-sB()))
assert all(0<ca(i) and ca(i)+sB()+gd(i+1)<=7.1 and Z(gd(i+1))-5*gd(i)+18+3/5/ca(i)*gd(i+1)+mu()*gd(i)<=sum(sc(j)*Q(ca(i),sb(j),gd(i)) for j in range(300)) for i in range(400000))
assert ms(0)<=1/200 and -18.5<=Z(0) and ms(1500)==227/64 and mu()<=0
assert all(0<ms(i) and ms(i)<ms(i+1) and 0<kk(i) for i in range(1500))
assert all(0<=KA(l,i) and all(max(ln(l,i,pt(i,j)),ln(l,i,pt(i,j+1)))<=min(zl(i,j)/pt(i,j),zl(i,j)/pt(i,j+1))+la(l)/pt(i,j+1)**2 for j in range(500)) for l in range(3) for i in range(1500))
assert all(ww(2,k,i)==0 for k in range(3) for i in range(1500))
assert all(psd(3001,lambda i,j: MM(l,i,j)) for l in range(3))
assert -7172.1683<=show(234*mu()-13/2*DS-26*(wn(0)+3*wn(1)))
def cf(a: Nat, i: Nat) -> Real:
    return (((((((1302569080201501933822738838137579408555265944539304257662988761450969364296451509173769979201 if i<1 else -23458217462078225804724907178232920755523496679843005571949551756808756338274580514877914662720) if i<2 else (215390470229898952719628351830188597132503122881131417300544357692624194456989338019229343236096 if i<3 else -1344901925633116376297267446278915251073625244795427250580000703466465512745483768414583875174400)) if i<4 else ((6384206855167012442112960893338734618527411814845615073598620371804107978111827259272364273172480 if i<5 else -24123060626549682562945102958 … (12468 more characters)
… (the rest is unrolled code or a table)
def mo(n: Nat) -> Real:
    return (227/64)**(n+1)/(real(n)+1)
def ov(a: Nat, b: Nat) -> Real:
    return sum(cf(a,i)*cf(b,j)*mo(i+j+2) for i in range(36) for j in range(36))
@table(5,36)
def cn(a: Nat, i: Nat) -> Real:
    return cf(a,i)/sqrt(ov(a,a))
@table(5,5,71)
def PP(a: Nat, b: Nat, n: Nat) -> Real:
    return sum(cn(a,i)*cn(b,j) if n==i+j else 0 for i in range(36) for j in range(36))
def h1(a: Nat) -> Real:
    return sum(cn(a,i)*cn(a,j)*(((real(i)+1)*(real(j)+1)/2+real(a//3))*mo(i+j)-18*mo(i+j+1)) for i in range(36) for j in range(36))
def RK(k: Nat, a: Nat, b: Nat, c: Nat, d: Nat) -> Real:
    return sum(PP(a,b,n)*PP(c,d,m)/(real(m)+real(k)+3)*mo(n+m+4) for n in range(71) for m in range(71))
def dg(a: Nat) -> Real:
    return 2*real(a//3)+1
def co(l: Nat, k: Nat) -> Real:
    return (1 if k==0 else 0) if l==0 else (1/3 if k==1 else 0) if l==1 else 1/3 if k==0 else 2/15 if k==2 else 0
EU = sum(2*dg(a)*h1(a) for a in range(5))+sum(dg(a)*dg(b)*(2*(RK(0,a,a,b,b)+RK(0,b,b,a,a))-sum(co(a//3+b//3,k)*(RK(k,a,b,a,b)+RK(k,a,b,a,b)) for k in range(3))) for a in range(5) for b in range(5))
assert show(13*EU)< -6845.302
```

The certificate's arrays, by value or by size: sb: 300; sc: 300; mu = -0.7094095094362853; sB = 2.4500010000000003; zt: 801; zs: 800; z0 = -18.000001328059227; ca: 400000; ms: 1501; al: 3 × 1500; be: 3 × 1500; ww: 3 × 3 × 1500; kk: 1500.

The calls to `show` printed:

```text
[-7172.168244753520295515567 +/- 1.91e-22]
[-6845.302240567594535401649 +/- 1.21e-4]
```

## Proof

Comments that start with `-->` or `/->` are Lean's own output: what is new in the first goal and its hypotheses before the next tactic, apart from very long entries. In them, … is a subterm that hasn't changed since that goal or hypothesis was last shown.

```lean
noncomputable section
open MeasureTheory Set Real Filter Topology
def nu : Measure Space := (ENNReal.ofReal (4*π))⁻¹ • (volume : Measure Space).toSphere.map Subtype.val
instance : IsProbabilityMeasure nu := …  -- left out, as it's proved elsewhere
lemma nu1 : ∀ᵐ w ∂nu, ‖w‖=1 := by
  apply Measure.ae_smul_measure
  rw [ae_map_iff measurable_subtype_coe.aemeasurable (measurableSet_eq_fun measurable_norm measurable_const)]
  simp
lemma nur : nu.restrict (Metric.sphere 0 1) = nu := Measure.restrict_eq_self_of_ae_mem (by simpa using nu1)
lemma nui {f : Space → ℝ} (h : Continuous f) : Integrable f nu := by
  rw [← nur]; exact h.continuousOn.integrableOn_compact (isCompact_sphere _ _)
def S (f : Space → ℝ) := ∫ w, f w ∂nu
lemma Sc {f g : Space → ℝ} (h : ∀ w, ‖w‖=1 → f w=g w) : S f=S g := integral_congr_ae (nu1.mono h)
lemma Sle {f g : Space → ℝ} (h : ∀ w, ‖w‖=1 → f w≤g w) (a : Continuous f := by fun_prop) (b : Continuous g := by fun_prop) : S f≤S g := integral_mono_ae (nui a) (nui b) (nu1.mono h)
lemma Sadd {f g : Space → ℝ} (a : Continuous f) (b : Continuous g) : S (fun w => f w+g w)=S f+S g := integral_add (nui a) (nui b)
lemma Ssub {f g : Space → ℝ} (a : Continuous f) (b : Continuous g) : S (fun w => f w-g w)=S f-S g := integral_sub (nui a) (nui b)
lemma Smul (c : ℝ) (f : Space → ℝ) : S (fun w => c*f w)=c*S f := integral_const_mul _ _
@[simp] lemma Sconst (c : ℝ) : S (fun _ => c)=c := by simp [S]
lemma Ssum {ι} (s : Finset ι) {f : ι → Space → ℝ} (a : ∀ i, Continuous (f i)) : S (fun w => ∑ i∈s, f i w)=∑ i∈s, S (f i) := integral_finset_sum _ fun i _ => nui (a i)
@[fun_prop] lemma Scont {f : ℝ → Space → ℝ} (h : Continuous fun p : ℝ × Space => f p.1 p.2) : Continuous fun r => S (f r) := by
  unfold S; rw [← nur]; /-> ⊢ Continuous fun r => ∫ (w : Space) in Metric.sphere 0 1, f r w ∂nu -/ exact continuous_parametric_integral_of_continuous h (isCompact_sphere _ _)
lemma polar {f : Space → ℝ} (h : Integrable f) : ∫ x, f x = ∫ r in Ioi (0:ℝ), 4*π*r^2*S (fun w => f (r•w)) := by
  have m := (Measure.measurePreserving_homeomorphUnitSphereProd (volume : Measure Space))
  --> m : MeasurePreserving (⇑(homeomorphUnitSphereProd Space)) (Measure.comap Subtype.val volume) (volume.toSphere.prod (Measure.volumeIoiPow (Module.finrank ℝ Space - 1)))
  have e := (homeomorphUnitSphereProd Space).measurableEmbedding
  --> e : MeasurableEmbedding ⇑(homeomorphUnitSphereProd Space)
  let g : Metric.sphere (0:Space) 1 × Ioi (0:ℝ) → ℝ := fun p => f (p.2.1•p.1.1)
  have q : ∀ x, g (homeomorphUnitSphereProd Space x)=f x := fun x => by
    --> x : ↑{0}ᶜ  ⊢ g ((homeomorphUnitSphereProd Space) x) = f ↑x
    have : ‖x.1‖≠0 := norm_ne_zero_iff.2 x.2
    simp [g, smul_smul, this]
  have i := (m.integrable_comp_emb e (g:=g)).1 (by
    --> ⊢ Integrable (g ∘ ⇑(homeomorphUnitSphereProd Space)) (Measure.comap Subtype.val volume)
    simp only [Function.comp_def,q]
    --> ⊢ Integrable (fun x => f ↑x) (Measure.comap Subtype.val volume)
    exact (integrableOn_iff_comap_subtypeVal (measurableSet_singleton _).compl).1 h.integrableOn)
  --> i : Integrable g (volume.toSphere.prod (Measure.volumeIoiPow (Module.finrank ℝ Space - 1)))
  have j := m.integral_comp e g
  --> j : ∫ (x : ↑{0}ᶜ), g ((homeomorphUnitSphereProd Space) x) ∂Measure.comap Subtype.val volume = ∫ (y : ↑(Metric.sphere 0 1) × ↑(Ioi 0)), g y ∂volume.toSphere.prod (Measure.volumeIoiPow (Module.finrank ℝ Space - 1))
  simp only [q] at j
  --> j : ∫ (x : ↑{0}ᶜ), f ↑x ∂Measure.comap Subtype.val volume = …
  rw [integral_subtype_comap (measurableSet_singleton _).compl, restrict_compl_singleton, integral_prod_symm _ i] at j
  --> j : ∫ (x : Space), f x = ∫ (y : ↑(Ioi 0)), ∫ (x : ↑(Metric.sphere 0 1)), g (x, y) ∂volume.toSphere ∂Measure.volumeIoiPow (Module.finrank ℝ Space - 1)
  rw [j]
  --> ⊢ ∫ (y : ↑(Ioi 0)), ∫ (x : ↑(Metric.sphere 0 1)), g (x, y) ∂volume.toSphere ∂Measure.volumeIoiPow (Module.finrank ℝ Space - 1) = …
  simp only [Measure.volumeIoiPow, ENNReal.ofReal]
  --> ⊢ (∫ (y : ↑(Ioi 0)), … ∂(Measure.comap Subtype.val volume).withDensity fun r => ↑(↑r ^ (Module.finrank ℝ Space - 1)).toNNReal) = …
  rw [integral_withDensity_eq_integral_smul (by fun_prop), ← integral_subtype_comap measurableSet_Ioi]
  --> ⊢ ∫ (x : ↑(Ioi 0)), (↑x ^ (Module.finrank ℝ Space - 1)).toNNReal • ∫ (x_1 : ↑(Metric.sphere 0 1)), g (x_1, x) ∂volume.toSphere ∂Measure.comap Subtype.val volume = ∫ (x : ↑(Ioi 0)), 4 * π * ↑x ^ 2 * S fun w => f (↑x • w) ∂Measure.comap Subtype.val volume
  congr 1; ext r
  --> r : ↑(Ioi 0)
  --> ⊢ (↑r ^ (Module.finrank ℝ Space - 1)).toNNReal • ∫ (x : ↑(Metric.sphere 0 1)), g (x, r) ∂volume.toSphere = 4 * π * ↑r ^ 2 * S fun w => f (↑r • w)
  rw [S,nu,integral_smul_measure, (MeasurableEmbedding.subtype_coe Metric.isClosed_sphere.measurableSet).integral_map]
  --> ⊢ … = 4 * π * ↑r ^ 2 * (ENNReal.ofReal (4 * π))⁻¹.toReal • ∫ (x : { x // x ∈ Metric.sphere 0 1 }), f (↑r • ↑x) ∂volume.toSphere
  simp [g, NNReal.smul_def, sq_nonneg, pi_pos.le]
  --> ⊢ ↑r ^ 2 * ∫ (x : ↑(Metric.sphere 0 1)), f (↑r • ↑x) ∂volume.toSphere = 4 * π * ↑r ^ 2 * (π⁻¹ * 4⁻¹ * …)
  field_simp
lemma polarR {f : Space → ℝ} {g : ℝ → ℝ} {R : ℝ} (hR : 0≤R) (h : Integrable f) (z : ∀ x, R<‖x‖ → f x=0)
    (e : ∀ r, 0<r → r<R → 4*π*r^2*S (fun w => f (r•w))=g r) : ∫ x, f x=∫ r in 0..R, g r := by
  rw [polar h, intervalIntegral.integral_of_le hR, setIntegral_eq_of_subset_of_forall_diff_eq_zero measurableSet_Ioi (Ioc_subset_Ioi_self : Ioc 0 R ⊆ _)]
  --> ⊢ ∫ (x : ℝ) in Ioc 0 R, 4 * π * x ^ 2 * S fun w => f (x • w) ∂volume = ∫ (x : ℝ) in Ioc 0 R, g x ∂volume
  · simp only [integral_Ioc_eq_integral_Ioo]; /-> ⊢ ∫ (x : ℝ) in Ioo 0 R, 4 * π * x ^ 2 * S fun w => f (x • w) ∂volume = ∫ (x : ℝ) in Ioo 0 R, g x ∂volume -/ exact setIntegral_congr_fun measurableSet_Ioo fun r h => e r h.1 h.2
  --> ⊢ ∀ x ∈ Ioi 0 \ Ioc 0 R, (4 * π * x ^ 2 * S fun w => f (x • w)) = 0
  · rintro r ⟨a,b⟩
    --> r : ℝ;  a : r ∈ Ioi 0;  b : r ∉ Ioc 0 R  ⊢ (4 * π * r ^ 2 * S fun w => f (r • w)) = 0
    rw [Sc (g:=fun _ => 0)]; /-> ⊢ (4 * π * r ^ 2 * S fun x => 0) = 0 -/ simp
    --> ⊢ ∀ (w : Space), ‖w‖ = 1 → f (r • w) = 0
    intro w hw; apply z; simp [norm_smul,hw]; /-> w : Space;  hw : ‖w‖ = 1  ⊢ R < |r| -/ grind
lemma nsm {r : ℝ} {w : Space} (h : 0<r) (hw : ‖w‖=1) : ‖r•w‖=r := by simp [norm_smul,hw,h.le]
lemma nsq (w : Space) : ‖w‖^2=w 0^2+w 1^2+w 2^2 := by simp [EuclideanSpace.norm_sq_eq,Fin.sum_univ_three]
lemma nsq1 {w : Space} (h : ‖w‖=1) : w 0^2+w 1^2+w 2^2=1 := by simp [← nsq,h]
def ee (k : Fin 3) : Space := EuclideanSpace.single k 1
def J (k : Fin 3) (x : Space) : Space := x k • ee (k+1) - x (k+1) • ee k
def rot (k : Fin 3) (t : ℝ) (x : Space) : Space := x+sin t•J k x+(1-cos t)•J k (J k x)
@[simp] lemma rot0 (k x) : rot k 0 x=x := by simp [rot]
lemma rotn (k t x) : ‖rot k t x‖=‖x‖ := …  -- left out, as it's much like another proof
lemma rots (k t) (c : ℝ) (x) : rot k t (c•x)=c•rot k t x := by ext i; simp [rot,J]; /-> i : Fin 3  ⊢ (long) -/ ring
lemma rotd (k t x) : HasDerivAt (fun t => rot k t x) (cos t•J k x+sin t•J k (J k x)) t := by
  simpa [rot] using (((hasDerivAt_sin t).smul_const (J k x)).const_add x).fun_add (((hasDerivAt_cos t).const_sub 1).smul_const (J k (J k x)))
lemma Srot (k t) {f : Space → ℝ} (h : Continuous f) : S (fun w => f (rot k t w))=S f := by
  let T := LinearIsometry.toLinearIsometryEquiv (⟨⟨⟨rot k t,fun x y => by ext i; simp [rot,J]; ring⟩,rots k t⟩,rotn k t⟩ : Space →ₗᵢ[ℝ] Space) rfl
  have key (f : Space → ℝ) (h : Continuous f) : ∫ x, (Metric.closedBall (0:Space) 1).indicator (fun x => f (‖x‖⁻¹•x)) x=∫ r in (0:ℝ)..1, 4*π*r^2*S f := by
    apply polarR zero_le_one
    --> ⊢ Integrable ((Metric.closedBall 0 1).indicator fun x => f (‖x‖⁻¹ • x)) volume
    · rw [integrable_indicator_iff measurableSet_closedBall]
      --> ⊢ IntegrableOn (fun x => f (‖x‖⁻¹ • x)) (Metric.closedBall 0 1) volume
      obtain ⟨C,c⟩ := (isCompact_closedBall (0:Space) 1).exists_bound_of_continuousOn h.continuousOn
      --> C : ℝ;  c : ∀ x ∈ Metric.closedBall 0 1, ‖f x‖ ≤ C
      refine Measure.integrableOn_of_bounded (M:=C) measure_closedBall_lt_top.ne (Measurable.aestronglyMeasurable (by fun_prop)) (.of_forall fun x => c _ ?_)
      --> x : Space  ⊢ ‖x‖⁻¹ • x ∈ Metric.closedBall 0 1
      simp [norm_smul,inv_mul_le_one]
    --> ⊢ ∀ (x : Space), 1 < ‖x‖ → (Metric.closedBall 0 1).indicator (fun x => f (‖x‖⁻¹ • x)) x = 0
    · intro x hx; /-> x : Space;  hx : 1 < ‖x‖ -/ simp [hx]
    --> ⊢ ∀ (r : ℝ), 0 < r → r < 1 → (4 * π * r ^ 2 * S fun w => (Metric.closedBall 0 1).indicator (fun x => f (‖x‖⁻¹ • x)) (r • w)) = 4 * π * r ^ 2 * S f
    · intro r a b; congr 1; apply Sc; intro w hw; /-> r : ℝ;  a : 0 < r;  b : r < 1;  w : Space;  hw : ‖w‖ = 1  ⊢ (Metric.closedBall 0 1).indicator (fun x => f (‖x‖⁻¹ • x)) (r • w) = f w -/ simp [nsm a hw,b.le,smul_smul,a.ne']
  have a := key (fun w => f (rot k t w)) (h.comp T.continuous)
  --> a : ∫ (x : Space), (Metric.closedBall 0 1).indicator (fun x => f (rot k t (‖x‖⁻¹ • x))) x = ∫ (r : ℝ) in 0..1, 4 * π * r ^ 2 * S fun w => f (rot k t w)
  have b := key f h
  --> b : ∫ (x : Space), (Metric.closedBall 0 1).indicator (fun x => f (‖x‖⁻¹ • x)) x = ∫ (r : ℝ) in 0..1, 4 * π * r ^ 2 * S f
  rw [← T.measurePreserving.integral_comp T.toHomeomorph.measurableEmbedding] at b
  --> b : ∫ (x : Space), (Metric.closedBall 0 1).indicator (fun x => f (‖x‖⁻¹ • x)) (T x) ∂volume = …
  simp only [show ∀ x,T x=rot k t x from fun _ => rfl,indicator,mem_closedBall_zero_iff,rotn,rots] at a b
  --> a : (∫ (x : Space), if ‖x‖ ≤ 1 then f (‖x‖⁻¹ • rot k t x) else 0) = …
  --> b : ∫ (x : Space), if ‖x‖ ≤ 1 then f (‖x‖⁻¹ • rot k t x) else 0 ∂volume = ∫ (r : ℝ) in 0..1, 4 * π * r ^ 2 * S f
  have := a.symm.trans b
  --> this : (∫ (r : ℝ) in 0..1, 4 * π * r ^ 2 * S fun w => f (rot k t w)) = ∫ (r : ℝ) in 0..1, 4 * π * r ^ 2 * S f
  norm_num [pi_ne_zero] at this
  --> this : (S fun w => f (rot k t w)) = S f
  exact this
lemma Sder {f g : ℝ → Space → ℝ} (d : ∀ r w, HasDerivAt (f · w) (g r w) r) (r : ℝ)
    (a : Continuous fun p : ℝ × Space => f p.1 p.2) (b : Continuous fun p : ℝ × Space => g p.1 p.2) : HasDerivAt (fun r => S (f r)) (S (g r)) r := by
  obtain ⟨C,c⟩ := ((isCompact_closedBall r 1).prod (isCompact_sphere (0:Space) 1)).exists_bound_of_continuousOn b.continuousOn
  --> C : ℝ;  c : ∀ x ∈ Metric.closedBall r 1 ×ˢ Metric.sphere 0 1, ‖g x.1 x.2‖ ≤ C
  have i (r) : Integrable (f r) nu := nui (a.comp (.prodMk_right r))
  exact (hasDerivAt_integral_of_dominated_loc_of_deriv_le (F':=g) (bound:=fun _ => C) (Metric.closedBall_mem_nhds r one_pos) (.of_forall fun r => (i r).1) (i r) (nui (b.comp (.prodMk_right r))).1 (nu1.mono fun w hw x hx => c (x,w) ⟨hx,by simpa using hw⟩) (integrable_const _) (.of_forall fun w r _ => d r w)).2
notation "Sm" => ContDiff ℝ ((⊤ : ℕ∞) : WithTop ℕ∞)
def L (k : Fin 3) (f : Space → ℝ) (x : Space) := fderiv ℝ f x (J k x)
lemma fd {E} [NormedAddCommGroup E] [NormedSpace ℝ E] {f : E → ℝ} (h : Sm f) (x) : HasFDerivAt f (fderiv ℝ f x) x := (h.differentiable (by simp) x).hasFDerivAt
lemma Lsm {f} (h : Sm f) (k) : Sm (L k f) := (h.fderiv_right (by simp)).clm_apply (by unfold J; fun_prop)
@[fun_prop] lemma Lco {f} (k) (h : Sm f) : Continuous (L k f) := (Lsm h k).continuous
lemma Ld {f} (h : Sm f) (k x) : HasDerivAt (fun t => f (rot k t x)) (L k f x) 0 := by
  simpa [L,Function.comp_def] using (fd h _).comp_hasDerivAt 0 (rotd k 0 x)
lemma SL {f} (h : Sm f) (k) : S (L k f)=0 := by
  have c := h.continuous_fderiv (by simp)
  --> c : Continuous (fderiv ℝ f)
  have c' := h.continuous
  --> c' : Continuous f
  have := Sder (f:=fun t w => f (rot k t w)) (fun t w => (fd h _).comp_hasDerivAt t (rotd k t w)) 0 (by unfold rot J; fun_prop) (by unfold rot J; fun_prop)
  --> this : HasDerivAt (fun r => S fun w => f (rot k r w)) (S fun w => (fderiv ℝ f (rot k 0 w)) (cos 0 • J k w + sin 0 • J k (J k w))) 0
  simp [Srot _ _ c'] at this
  --> this : HasDerivAt (fun r => S f) (S fun w => (fderiv ℝ f w) (J k w)) 0
  exact this.unique (hasDerivAt_const _ _)
lemma Lmul {f g} (a : Sm f) (b : Sm g) (k x) : L k (fun x => f x*g x) x=L k f x*g x+f x*L k g x := by
  simpa using (Ld (a.mul b) k x).unique ((Ld a k x).mul (Ld b k x))
lemma Ladd {f g} (a : Sm f) (b : Sm g) (k x) : L k (fun x => f x+g x) x=L k f x+L k g x := (Ld (a.add b) k x).unique ((Ld a k x).add (Ld b k x))
lemma Lsub {f g} (a : Sm f) (b : Sm g) (k x) : L k (fun x => f x-g x) x=L k f x-L k g x := (Ld (a.sub b) k x).unique ((Ld a k x).sub (Ld b k x))
lemma Lpow {f} (a : Sm f) (n : ℕ) (k x) : L k (fun x => f x^n) x=n*f x^(n-1)*L k f x := by
  simpa using (Ld (a.pow n) k x).unique ((Ld a k x).fun_pow n)
@[simp] lemma Lconst (c k x) : L k (fun _ => c) x=0 := by simp [L]
lemma Lx (i k x) : L k (fun x => x i) x=J k x i := by
  exact congrArg (· (J k x)) (EuclideanSpace.proj (𝕜:=ℝ) i).fderiv
def DD (f g : Space → ℝ) := S fun x => ∑ k, L k f x*L k g x
def NN (f g : Space → ℝ) := S fun x => f x*g x
lemma DDc (f g) : DD f g=DD g f := by simp [DD,mul_comm]
lemma NNc (f g) : NN f g=NN g f := by simp [NN,mul_comm]
lemma ibp {f g} (a : Sm f) (b : Sm g) : DD f g=S fun x => f x* -∑ k, L k (L k g) x := by
  have c := Lsm b
  --> c : ∀ (k : Fin 3), ContDiff ℝ (↑⊤) (L k g)
  have hk (k : Fin 3) : Continuous (L k (L k g)) := Lco k (c k)
  simp only [DD,← Finset.sum_neg_distrib,Finset.mul_sum]
  --> ⊢ (S fun x => ∑ k, L k f x * L k g x) = S fun x => ∑ i, f x * -L i (L i g) x
  rw [Ssum _ (by fun_prop),Ssum _ (by fun_prop)]
  --> ⊢ (∑ i, S fun x => L i f x * L i g x) = ∑ i, S fun x => f x * -L i (L i g) x
  congr 1; ext k
  --> k : Fin 3  ⊢ (S fun x => L k f x * L k g x) = S fun x => f x * -L k (L k g) x
  rw [← sub_eq_zero,← Ssub (by fun_prop) (by fun_prop),← SL (a.mul (c k)) k]
  --> ⊢ (S fun w => L k f w * L k g w - f w * -L k (L k g) w) = S (L k fun x => f x * L k g x)
  apply Sc; intro w _; rw [Lmul a (c k)]; /-> w : Space;  a✝ : ‖w‖ = 1  ⊢ L k f w * L k g w - f w * -L k (L k g) w = L k f w * L k g w + f w * L k (L k g) w -/ ring
def mon (a b c : ℕ) (x : Space) := x 0^a*x 1^b*x 2^c
@[fun_prop] lemma mons (a b c) : Sm (mon a b c) := by unfold mon; fun_prop
@[fun_prop] lemma monc (a b c) : Continuous (mon a b c) := (mons ..).continuous
set_option maxHeartbeats 4000000 in
lemma monD {f} (h : Sm f) (a b c : ℕ) : DD f (mon a b c)=(a+b+c)*(a+b+c+1)*NN f (mon a b c)-a*(a-1)*NN f (mon (a-2) b c)-b*(b-1)*NN f (mon a (b-2) c)-c*(c-1)*NN f (mon a b (c-2)) := by
  rw [ibp h (mons ..)]
  --> ⊢ (S fun x => f x * -∑ k, L k (L k (mon a b c)) x) = …
  simp (disch:=fun_prop) only [NN,← Smul,← Ssub]
  --> ⊢ … = S fun w => (↑a + ↑b + ↑c) * (↑a + ↑b + ↑c + 1) * (f w * mon a b c w) - ↑a * (↑a - 1) * (f w * mon (a - 2) b c w) - ↑b * (↑b - 1) * (f w * mon a (b - 2) c w) - ↑c * (↑c - 1) * (f w * mon a b (c - 2) w)
  apply Sc; intro x hx
  --> x : Space;  hx : ‖x‖ = 1
  --> ⊢ f x * -∑ k, L k (L k (mon a b c)) x = (↑a + ↑b + ↑c) * (↑a + ↑b + ↑c + 1) * (f x * mon a b c x) - ↑a * (↑a - 1) * (f x * mon (a - 2) b c x) - ↑b * (↑b - 1) * (f x * mon a (b - 2) c x) - ↑c * (↑c - 1) * (f x * mon a b (c - 2) x)
  have : -∑ k, L k (L k (mon a b c)) x=(a+b+c)*(a+b+c+1)*mon a b c x-(x 0^2+x 1^2+x 2^2)*(a*(a-1)*mon (a-2) b c x+b*(b-1)*mon a (b-2) c x+c*(c-1)*mon a b (c-2) x) := by
    change -∑ k, L k (fun y => L k (fun x => x 0^a*x 1^b*x 2^c) y) x=_
    --> ⊢ -∑ k, L k (fun y => L k (fun x => x.ofLp 0 ^ a * x.ofLp 1 ^ b * x.ofLp 2 ^ c) y) x = …
    simp (disch:=fun_prop) only [Lmul,Lpow,Lx,J,PiLp.sub_apply,PiLp.smul_apply,smul_eq_mul,Ladd,Lsub,Lconst]
    simp [Fin.sum_univ_three,ee,mon]
    rcases a with _|_|a <;> rcases b with _|_|b <;> rcases c with _|_|c <;> simp [show ∀ n:ℕ,n+1+1-2=n from fun _ => rfl] <;> ring
  rw [this,nsq1 hx]; /-> ⊢ f x * ((↑a + ↑b + ↑c) * (↑a + ↑b + ↑c + 1) * mon a b c x - 1 * (↑a * (↑a - 1) * mon (a - 2) b c x + ↑b * (↑b - 1) * mon a (b - 2) c x + ↑c * (↑c - 1) * mon a b (c - 2) x)) = … -/ ring
lemma archp (e : Space) (he : ‖e‖=1) (n : ℕ) : S (fun w => inner ℝ e w^n)=(∫ t in (-1:ℝ)..1,t^n)/2 := by
  let t : Space → ℝ := fun w => e 0*w 0+e 1*w 1+e 2*w 2
  have ht : Sm t := by fun_prop
  have q (w) : inner ℝ e w=t w := by simp [t,PiLp.inner_apply,Fin.sum_univ_three,mul_comm]
  have l (k) : L k t=fun w => t (J k w) := by ext w; /-> w : Space  ⊢ L k t w = t (J k w) -/ simp (disch:=fun_prop) [t,Ladd,Lmul,Lx]
  have l2 (w) : ∑ k, L k (L k t) w= -2*t w := by
    simp only [l]
    --> ⊢ ∑ x, L x (fun w => t (J x w)) w = -2 * t w
    simp (disch:=fun_prop) only [t,Lmul,Lx,J,PiLp.sub_apply,PiLp.smul_apply,smul_eq_mul,Ladd,Lsub,Lconst]
    simp [Fin.sum_univ_three,ee]; /-> ⊢ -(e.ofLp 0 * w.ofLp 0) + -(e.ofLp 1 * w.ofLp 1) + (-(e.ofLp 1 * w.ofLp 1) + -(e.ofLp 2 * w.ofLp 2)) + (-(e.ofLp 0 * w.ofLp 0) + -(e.ofLp 2 * w.ofLp 2)) = -(2 * (e.ofLp 0 * w.ofLp 0 + e.ofLp 1 * w.ofLp 1 + e.ofLp 2 * w.ofLp 2)) -/ ring
  have l3 (w) (hw : ‖w‖=1) : ∑ k, L k t w*L k t w=1-t w^2 := by
    simp only [l]; simp [t,J,ee,Fin.sum_univ_three]
    --> ⊢ (-(e.ofLp 0 * w.ofLp 1) + e.ofLp 1 * w.ofLp 0) * (-(e.ofLp 0 * w.ofLp 1) + e.ofLp 1 * w.ofLp 0) + (-(e.ofLp 1 * w.ofLp 2) + e.ofLp 2 * w.ofLp 1) * (-(e.ofLp 1 * w.ofLp 2) + e.ofLp 2 * w.ofLp 1) + (e.ofLp 0 * w.ofLp 2 + -(e.ofLp 2 * w.ofLp 0)) * (e.ofLp 0 * w.ofLp 2 + -(e.ofLp 2 * w.ofLp 0)) = 1 - (e.ofLp 0 * w.ofLp 0 + e.ofLp 1 * w.ofLp 1 + e.ofLp 2 * w.ofLp 2) ^ 2
    linear_combination (e 0^2+e 1^2+e 2^2)*nsq1 hw+nsq1 he
  clear_value t
  have r (n : ℕ) : (n+2)*S (t ·^(n+1))=n*S (t ·^(n-1)) := by
    have := sub_eq_zero.2 (ibp (ht.pow n) ht).symm
    --> this : (S fun x => t x ^ n * -∑ k, L k (L k t) x) - DD (fun x => t x ^ n) t = 0
    simp only [l2,DD] at this
    --> this : ((S fun x => t x ^ n * -(-2 * t x)) - S fun x => ∑ k, L k (fun x => t x ^ n) x * L k t x) = 0
    rw [← sub_eq_zero,← this,← Smul,← Smul,← Ssub (by fun_prop) (by fun_prop),← Ssub (by fun_prop) (by fun_prop)]
    --> ⊢ (S fun w => (↑n + 2) * t w ^ (n + 1) - ↑n * t w ^ (n - 1)) = S fun w => t w ^ n * -(-2 * t w) - ∑ k, L k (fun x => t x ^ n) w * L k t w
    apply Sc; intro w hw
    --> w : Space;  hw : ‖w‖ = 1
    --> ⊢ (↑n + 2) * t w ^ (n + 1) - ↑n * t w ^ (n - 1) = t w ^ n * -(-2 * t w) - ∑ k, L k (fun x => t x ^ n) w * L k t w
    simp only [Lpow ht,mul_assoc,← Finset.mul_sum,l3 w hw]
    --> ⊢ (↑n + 2) * t w ^ (n + 1) - ↑n * t w ^ (n - 1) = t w ^ n * -(-2 * t w) - ↑n * (t w ^ (n - 1) * (1 - t w ^ 2))
    cases n <;> simp; /-> this : ((S fun x => t x ^ (n✝ + 1) * -(-2 * t x)) - S fun x => ∑ k, L k (fun x => t x ^ (n✝ + 1)) x * L k t x) = 0  ⊢ (↑n✝ + 1 + 2) * t w ^ (n✝ + 1 + 1) - (↑n✝ + 1) * t w ^ n✝ = t w ^ (n✝ + 1) * (2 * t w) - (↑n✝ + 1) * (t w ^ n✝ * (1 - t w ^ 2)) -/ ring
  simp only [q,integral_pow]
  --> ⊢ (S fun w => t w ^ n) = (1 ^ (n + 1) - (-1) ^ (n + 1)) / (↑n + 1) / 2
  induction n using Nat.twoStepInduction with
  --> ⊢ (S fun w => t w ^ 0) = (1 ^ (0 + 1) - (-1) ^ (0 + 1)) / (↑0 + 1) / 2
  | zero => norm_num
  --> ⊢ (S fun w => t w ^ 1) = (1 ^ (1 + 1) - (-1) ^ (1 + 1)) / (↑1 + 1) / 2
  | one => simpa using r 0
  | more n a _ =>
    --> a : (S fun w => t w ^ n) = (1 ^ (n + 1) - (-1) ^ (n + 1)) / (↑n + 1) / 2
    --> a✝ : (S fun w => t w ^ (n + 1)) = (1 ^ (n + 1 + 1) - (-1) ^ (n + 1 + 1)) / (↑(n + 1) + 1) / 2
    --> ⊢ (S fun w => t w ^ (n + 2)) = (1 ^ (n + 2 + 1) - (-1) ^ (n + 2 + 1)) / (↑(n + 2) + 1) / 2
    have := r (n+1)
    --> this : ((↑(n + 1) + 2) * S fun x => t x ^ (n + 1 + 1)) = ↑(n + 1) * S fun x => t x ^ (n + 1 - 1)
    simp only [Nat.add_sub_cancel,a] at this
    --> this : ((↑(n + 1) + 2) * S fun x => t x ^ (n + 1 + 1)) = ↑(n + 1) * ((1 ^ (n + 1) - (-1) ^ (n + 1)) / (↑n + 1) / 2)
    simp only [one_pow,pow_succ (-1:ℝ)] at *
    --> a : (S fun w => t w ^ n) = (1 - (-1) ^ n * -1) / (↑n + 1) / 2
    --> a✝ : (S fun w => t w ^ (n + 1)) = (1 - (-1) ^ n * -1 * -1) / (↑(n + 1) + 1) / 2
    --> this : ((↑(n + 1) + 2) * S fun x => t x ^ (n + 1 + 1)) = ↑(n + 1) * ((1 - (-1) ^ n * -1) / (↑n + 1) / 2)
    --> ⊢ (S fun w => t w ^ (n + 2)) = (1 - (-1) ^ n * -1 * -1 * -1) / (↑(n + 2) + 1) / 2
    push_cast at *; field_simp at this ⊢; /-> a✝ : (S fun w => t w ^ (n + 1)) = (1 - (-1) ^ n * -1 * -1) / (↑n + 1 + 1) / 2;  this : (2 * (↑n + 1 + 2) * S fun x => t x ^ (n + 1 + 1)) = 1 - -(-1) ^ n  ⊢ (2 * S fun x => t x ^ (n + 1 + 1)) * (↑n + 2 + 1) = 1 - -(-1) ^ n -/ linarith
lemma arch (e : Space) (he : ‖e‖=1) : nu.map (inner ℝ e)=(2⁻¹:NNReal)•volume.restrict (Ioc (-1:ℝ) 1) := by
  apply ext_of_forall_integral_eq_of_IsFiniteMeasure
  --> ⊢ ∀ (f : BoundedContinuousFunction ℝ ℝ), ∫ (x : ℝ), f x ∂Measure.map (inner ℝ e) nu = ∫ (x : ℝ), f x ∂2⁻¹ • volume.restrict (Ioc (-1) 1)
  intro f
  --> f : BoundedContinuousFunction ℝ ℝ
  rw [integral_map (by fun_prop) (by fun_prop),integral_smul_nnreal_measure,← intervalIntegral.integral_of_le (by norm_num)]
  --> ⊢ ∫ (x : Space), f (inner ℝ e x) ∂nu = 2⁻¹ • ∫ (x : ℝ) in -1..1, f x
  apply eq_of_forall_dist_le; intro ε hε
  --> ε : ℝ;  hε : ε > 0  ⊢ dist (∫ (x : Space), f (inner ℝ e x) ∂nu) (2⁻¹ • ∫ (x : ℝ) in -1..1, f x) ≤ ε
  obtain ⟨p,hp⟩ := exists_polynomial_near_of_continuousOn (-1) 1 f f.continuous.continuousOn (ε/2) (by positivity)
  --> p : Polynomial ℝ;  hp : ∀ x ∈ Icc (-1) 1, |Polynomial.eval x p - f x| < ε / 2
  have a : S (fun w => p.eval (inner ℝ e w))=(∫ t in (-1:ℝ)..1,p.eval t)/2 := by
    simp only [Polynomial.eval_eq_sum_range]
    --> ⊢ (S fun w => ∑ i ∈ Finset.range (p.natDegree + 1), p.coeff i * inner ℝ e w ^ i) = (∫ (t : ℝ) in -1..1, ∑ i ∈ Finset.range (p.natDegree + 1), p.coeff i * t ^ i) / 2
    rw [Ssum _ (by fun_prop),intervalIntegral.integral_finset_sum fun _ _ => Continuous.intervalIntegrable (by fun_prop) _ _]
    --> ⊢ (∑ i ∈ Finset.range (p.natDegree + 1), S fun w => p.coeff i * inner ℝ e w ^ i) = (∑ i ∈ Finset.range (p.natDegree + 1), ∫ (x : ℝ) in -1..1, p.coeff i * x ^ i) / 2
    simp only [Smul,archp e he,intervalIntegral.integral_const_mul,Finset.sum_div,mul_div_assoc]
  have b := norm_integral_le_of_norm_le_const (μ:=nu) (f:=fun w => p.eval (inner ℝ e w)-f (inner ℝ e w)) (C:=ε/2) (nu1.mono fun w hw => (hp _ (abs_le.1 (by simpa [he,hw] using abs_real_inner_le_norm e w))).le)
  --> b : ‖∫ (x : Space), Polynomial.eval (inner ℝ e x) p - f (inner ℝ e x) ∂nu‖ ≤ ε / 2 * nu.real univ
  have c := intervalIntegral.norm_integral_le_of_norm_le_const (a:= -1) (b:=1) (f:=fun t => p.eval t-f t) (C:=ε/2) fun t ht => (hp t (by rw [uIoc_of_le (by norm_num)] at ht; exact ⟨ht.1.le,ht.2⟩)).le
  --> c : ‖∫ (x : ℝ) in -1..1, Polynomial.eval x p - f x‖ ≤ ε / 2 * |1 - -1|
  rw [integral_sub (nui (by fun_prop)) (nui (by fun_prop))] at b
  --> b : ‖∫ (a : Space), Polynomial.eval (inner ℝ e a) p ∂nu - ∫ (a : Space), f (inner ℝ e a) ∂nu‖ ≤ ε / 2 * nu.real univ
  rw [intervalIntegral.integral_sub (p.continuous.intervalIntegrable _ _) (f.continuous.intervalIntegrable _ _)] at c
  --> c : ‖(∫ (x : ℝ) in -1..1, Polynomial.eval x p) - ∫ (x : ℝ) in -1..1, f x‖ ≤ ε / 2 * |1 - -1|
  norm_num [S,Real.dist_eq,abs_le,NNReal.smul_def] at a b c ⊢
  --> a : ∫ (w : Space), Polynomial.eval (inner ℝ e w) p ∂nu = (∫ (t : ℝ) in -1..1, Polynomial.eval t p) / 2
  --> b : ∫ (a : Space), f (inner ℝ e a) ∂nu ≤ … + ε / 2 ∧ ∫ (a : Space), Polynomial.eval (inner ℝ e a) p ∂nu ≤ ε / 2 + ∫ (a : Space), f (inner ℝ e a) ∂nu
  --> c : ∫ (x : ℝ) in -1..1, f x ≤ … + ε ∧ ∫ (x : ℝ) in -1..1, Polynomial.eval x p ≤ ε + ∫ (x : ℝ) in -1..1, f x
  --> ⊢ 1 / 2 * ∫ (x : ℝ) in -1..1, f x ≤ ∫ (x : Space), f (inner ℝ e x) ∂nu + ε ∧ ∫ (x : Space), f (inner ℝ e x) ∂nu ≤ ε + 1 / 2 * ∫ (x : ℝ) in -1..1, f x
  constructor <;> linarith
lemma archS (e : Space) (he : ‖e‖=1) (f : ℝ → ℝ) (h : Measurable f) : S (fun w => f (inner ℝ e w))=(∫ t in (-1:ℝ)..1,f t)/2 := by
  rw [S,← integral_map (φ:=inner ℝ e) (by fun_prop) h.aestronglyMeasurable,arch e he,integral_smul_nnreal_measure,intervalIntegral.integral_of_le (by norm_num)]
  --> ⊢ 2⁻¹ • ∫ (x : ℝ) in Ioc (-1) 1, f x ∂volume = (∫ (x : ℝ) in Ioc (-1) 1, f x ∂volume) / 2
  simp [NNReal.smul_def]; /-> ⊢ 2⁻¹ * ∫ (x : ℝ) in Ioc (-1) 1, f x ∂volume = (∫ (x : ℝ) in Ioc (-1) 1, f x ∂volume) / 2 -/ ring
lemma NNa {f u v} (h : Sm f) (a : Sm u) (b : Sm v) : NN f (u+v)=NN f u+NN f v := by
  simp (disch:=fun_prop) only [NN,Pi.add_apply,mul_add,Sadd]
lemma DDa {f u v} (h : Sm f) (a : Sm u) (b : Sm v) : DD f (u+v)=DD f u+DD f v := by
  simp (disch:=fun_prop) only [DD,Pi.add_def,Ladd,mul_add,Finset.sum_add_distrib,Sadd]
lemma NNs (f u) (t : ℝ) : NN f (t•u)=t*NN f u := by simp [NN,mul_left_comm _ t,Smul]
lemma DDs {u} (a : Sm u) (f) (t : ℝ) : DD f (t•u)=t*DD f u := by
  simp [DD,Pi.smul_def,Lmul contDiff_const a,mul_left_comm _ t,← Finset.mul_sum,Smul]
end
noncomputable section
open MeasureTheory Set Real Filter Topology
def Eig (n : ℕ) : Submodule ℝ (Space → ℝ) where
  carrier := {v | Sm v ∧ (∀ f, Sm f → DD f v=n*(n+1)*NN f v) ∧ (n<2 → ∀ f, Sm f → (∀ a b c, a+b+c<2 → NN f (mon a b c)=0) → NN f v=0)}
  zero_mem' := ⟨contDiff_const,by simp [DD,NN,Pi.zero_def]⟩
  add_mem' := by
    rintro u v ⟨a,b,c⟩ ⟨d,e,g⟩
    --> u v : Space → ℝ;  a : ContDiff ℝ (↑⊤) u
    --> b : ∀ (f : Space → ℝ), ContDiff ℝ (↑⊤) f → DD f u = ↑n * (↑n + 1) * NN f u
    --> c : n < 2 → ∀ (f : Space → ℝ), ContDiff ℝ (↑⊤) f → (∀ (a b c : ℕ), a + b + c < 2 → NN f (mon a b c) = 0) → NN f u = 0
    --> d : ContDiff ℝ (↑⊤) v;  e : ∀ (f : Space → ℝ), ContDiff ℝ (↑⊤) f → DD f v = ↑n * (↑n + 1) * NN f v
    --> g : n < 2 → ∀ (f : Space → ℝ), ContDiff ℝ (↑⊤) f → (∀ (a b c : ℕ), a + b + c < 2 → NN f (mon a b c) = 0) → NN f v = 0
    --> ⊢ u + v ∈ {v | ContDiff ℝ (↑⊤) v ∧ (∀ (f : Space → ℝ), ContDiff ℝ (↑⊤) f → DD f v = ↑n * (↑n + 1) * NN f v) ∧ (n < 2 → ∀ (f : Space → ℝ), ContDiff ℝ (↑⊤) f → (∀ (a b c : ℕ), a + b + c < 2 → NN f (mon a b c) = 0) → NN f v = 0)}
    refine ⟨a.add d,fun f h => ?_,fun n f h z => ?_⟩
    --> f : Space → ℝ;  h : ContDiff ℝ (↑⊤) f  ⊢ DD f (u + v) = ↑n * (↑n + 1) * NN f (u + v)
    · rw [DDa h a d,NNa h a d,b f h,e f h]; /-> ⊢ ↑n * (↑n + 1) * NN f u + ↑n * (↑n + 1) * NN f v = ↑n * (↑n + 1) * (NN f u + NN f v) -/ ring
    --> b : ∀ (f : Space → ℝ), ContDiff ℝ (↑⊤) f → DD f u = ↑n✝ * (↑n✝ + 1) * NN f u
    --> c : n✝ < 2 → ∀ (f : Space → ℝ), ContDiff ℝ (↑⊤) f → (∀ (a b c : ℕ), a + b + c < 2 → NN f (mon a b c) = 0) → NN f u = 0
    --> e : ∀ (f : Space → ℝ), ContDiff ℝ (↑⊤) f → DD f v = ↑n✝ * (↑n✝ + 1) * NN f v
    --> g : n✝ < 2 → ∀ (f : Space → ℝ), ContDiff ℝ (↑⊤) f → (∀ (a b c : ℕ), a + b + c < 2 → NN f (mon a b c) = 0) → NN f v = 0
    --> n : n✝ < 2;  f : Space → ℝ;  h : ContDiff ℝ (↑⊤) f
    --> z : ∀ (a b c : ℕ), a + b + c < 2 → NN f (mon a b c) = 0  ⊢ NN f (u + v) = 0
    · simp [NNa h a d,c n f h z,g n f h z]
  smul_mem' := by
    rintro t u ⟨a,b,c⟩
    --> t : ℝ;  u : Space → ℝ;  a : ContDiff ℝ (↑⊤) u
    --> b : ∀ (f : Space → ℝ), ContDiff ℝ (↑⊤) f → DD f u = ↑n * (↑n + 1) * NN f u
    --> c : n < 2 → ∀ (f : Space → ℝ), ContDiff ℝ (↑⊤) f → (∀ (a b c : ℕ), a + b + c < 2 → NN f (mon a b c) = 0) → NN f u = 0
    --> ⊢ t • u ∈ {v | ContDiff ℝ (↑⊤) v ∧ (∀ (f : Space → ℝ), ContDiff ℝ (↑⊤) f → DD f v = ↑n * (↑n + 1) * NN f v) ∧ (n < 2 → ∀ (f : Space → ℝ), ContDiff ℝ (↑⊤) f → (∀ (a b c : ℕ), a + b + c < 2 → NN f (mon a b c) = 0) → NN f v = 0)}
    refine ⟨a.const_smul t,fun f h => ?_,fun n f h z => ?_⟩
    --> f : Space → ℝ;  h : ContDiff ℝ (↑⊤) f  ⊢ DD f (t • u) = ↑n * (↑n + 1) * NN f (t • u)
    · rw [DDs a,NNs,b f h]; /-> ⊢ t * (↑n * (↑n + 1) * NN f u) = ↑n * (↑n + 1) * (t * NN f u) -/ ring
    --> b : ∀ (f : Space → ℝ), ContDiff ℝ (↑⊤) f → DD f u = ↑n✝ * (↑n✝ + 1) * NN f u
    --> c : n✝ < 2 → ∀ (f : Space → ℝ), ContDiff ℝ (↑⊤) f → (∀ (a b c : ℕ), a + b + c < 2 → NN f (mon a b c) = 0) → NN f u = 0
    --> n : n✝ < 2;  f : Space → ℝ;  h : ContDiff ℝ (↑⊤) f
    --> z : ∀ (a b c : ℕ), a + b + c < 2 → NN f (mon a b c) = 0  ⊢ NN f (t • u) = 0
    · simp [NNs,c n f h z]
def Ei (n : ℕ) := ⨆ k : Fin n, Eig k
lemma Eile {k n} (h : k<n) : Eig k≤Ei n := le_iSup (fun k : Fin n => Eig k) ⟨k,h⟩
lemma Eim {k n} (h : k≤n) : Ei k≤Ei n := iSup_le fun i => Eile (by omega)
lemma Eis {n g} (h : g∈Ei n) : Sm g := by
  refine Submodule.iSup_induction _ (motive:=fun g => Sm g) h (fun i x h => h.1) contDiff_const fun _ _ a b => a.add b
lemma Eisolve {n g} (h : g∈Ei n) : ∃ u∈Ei n, ∀ f,Sm f → DD f u=n*(n+1)*NN f u+NN f g := by
  unfold Ei at h
  --> h : g ∈ ⨆ k, Eig ↑k
  induction h using Submodule.iSup_induction' with
  | mem i g h =>
    --> i : Fin n;  h : g ∈ Eig ↑i
    have : ((i:ℕ):ℝ)<n := by exact_mod_cast i.2
    have z : ((i:ℕ)*((i:ℕ)+1)-n*(n+1):ℝ)≠0 := by nlinarith [Nat.cast_nonneg (α:=ℝ) i]
    refine ⟨((i:ℕ)*((i:ℕ)+1)-n*(n+1):ℝ)⁻¹•g,Submodule.smul_mem _ _ (Eile i.2 h),fun f a => ?_⟩
    --> f : Space → ℝ;  a : ContDiff ℝ (↑⊤) f
    --> ⊢ DD f ((↑↑i * (↑↑i + 1) - ↑n * (↑n + 1))⁻¹ • g) = ↑n * (↑n + 1) * NN f ((↑↑i * (↑↑i + 1) - ↑n * (↑n + 1))⁻¹ • g) + NN f g
    rw [DDs h.1,NNs,h.2.1 f a]; field_simp; /-> ⊢ ↑↑i * (↑↑i + 1) * NN f g = NN f g * (↑n * (↑n + 1) + (↑↑i * (↑↑i + 1) - ↑n * (↑n + 1))) -/ ring
  --> ⊢ ∃ u ∈ Ei n, ∀ (f : Space → ℝ), ContDiff ℝ (↑⊤) f → DD f u = ↑n * (↑n + 1) * NN f u + NN f 0
  | zero => exact ⟨0,zero_mem _,by simp [DD,NN,Pi.zero_def]⟩
  | add x y hx hy a b =>
    --> x y : Space → ℝ;  hx : x ∈ ⨆ i, Eig ↑i;  hy : y ∈ ⨆ i, Eig ↑i
    --> a : ∃ u ∈ Ei n, ∀ (f : Space → ℝ), ContDiff ℝ (↑⊤) f → DD f u = ↑n * (↑n + 1) * NN f u + NN f x
    --> b : ∃ u ∈ Ei n, ∀ (f : Space → ℝ), ContDiff ℝ (↑⊤) f → DD f u = ↑n * (↑n + 1) * NN f u + NN f y
    --> ⊢ ∃ u ∈ Ei n, ∀ (f : Space → ℝ), ContDiff ℝ (↑⊤) f → DD f u = ↑n * (↑n + 1) * NN f u + NN f (x + y)
    obtain ⟨u,a,c⟩ := a; obtain ⟨v,b,d⟩ := b
    --> u : Space → ℝ;  a : u ∈ Ei n
    --> c : ∀ (f : Space → ℝ), ContDiff ℝ (↑⊤) f → DD f u = ↑n * (↑n + 1) * NN f u + NN f x;  v : Space → ℝ
    --> b : v ∈ Ei n;  d : ∀ (f : Space → ℝ), ContDiff ℝ (↑⊤) f → DD f v = ↑n * (↑n + 1) * NN f v + NN f y
    refine ⟨u+v,add_mem a b,fun f h => ?_⟩
    --> f : Space → ℝ;  h : ContDiff ℝ (↑⊤) f  ⊢ DD f (u + v) = ↑n * (↑n + 1) * NN f (u + v) + NN f (x + y)
    rw [DDa h (Eis a) (Eis b),NNa h (Eis a) (Eis b),NNa h (Eis hx) (Eis hy),c f h,d f h]; /-> ⊢ ↑n * (↑n + 1) * NN f u + NN f x + (↑n * (↑n + 1) * NN f v + NN f y) = ↑n * (↑n + 1) * (NN f u + NN f v) + (NN f x + NN f y) -/ ring
lemma monE (n : ℕ) : ∀ a b c, a+b+c<n → mon a b c∈Ei n := by
  induction n with
  --> ⊢ ∀ (a b c : ℕ), a + b + c < 0 → mon a b c ∈ Ei 0
  | zero => simp
  | succ n ih =>
    --> ih : ∀ (a b c : ℕ), a + b + c < n → mon a b c ∈ Ei n
    --> ⊢ ∀ (a b c : ℕ), a + b + c < n + 1 → mon a b c ∈ Ei (n + 1)
    intro a b c h
    --> a b c : ℕ;  h : a + b + c < n + 1
    by_cases l : a+b+c<n
    --> l : a + b + c < n
    · exact Eim (by omega) (ih _ _ _ l)
    --> l : ¬a + b + c < n
    have e : n=a+b+c := by omega
    have z (a : ℕ) (h : a<2) : (a*(a-1):ℝ)=0 := by interval_cases a <;> simp
    by_cases l : n<2
    --> l : n < 2
    · refine Eile n.lt_succ_self ⟨mons ..,fun f h => ?_,fun _ f _ z => z _ _ _ (by omega)⟩
      --> f : Space → ℝ;  h : ContDiff ℝ (↑⊤) f  ⊢ DD f (mon a b c) = ↑n * (↑n + 1) * NN f (mon a b c)
      rw [monD h,z a (by omega),z b (by omega),z c (by omega)]; /-> ⊢ (↑a + ↑b + ↑c) * (↑a + ↑b + ↑c + 1) * NN f (mon a b c) - 0 * NN f (mon (a - 2) b c) - 0 * NN f (mon a (b - 2) c) - 0 * NN f (mon a b (c - 2)) = ↑n * (↑n + 1) * NN f (mon a b c) -/ simp [e]
    --> l : ¬n < 2
    have k (a : ℕ) (g) (h : 2≤a → g∈Ei n) : (a*(a-1):ℝ)•g∈Ei n := by
      by_cases l : a<2
      --> l : a < 2
      · rw [z a l]; /-> ⊢ 0 • g ∈ Ei n -/ simp
      --> l : ¬a < 2
      · exact Submodule.smul_mem _ _ (h (by omega))
    have p := k a _ fun _ => ih (a-2) b c (by omega)
    --> p : (↑a * (↑a - 1)) • mon (a - 2) b c ∈ Ei n
    have q := k b _ fun _ => ih a (b-2) c (by omega)
    --> q : (↑b * (↑b - 1)) • mon a (b - 2) c ∈ Ei n
    have r := k c _ fun _ => ih a b (c-2) (by omega)
    --> r : (↑c * (↑c - 1)) • mon a b (c - 2) ∈ Ei n
    obtain ⟨u,hu,d⟩ := Eisolve (add_mem (add_mem p q) r)
    --> u : Space → ℝ;  hu : u ∈ Ei n
    --> d : ∀ (f : Space → ℝ), ContDiff ℝ (↑⊤) f → DD f u = ↑n * (↑n + 1) * NN f u + NN f ((↑a * (↑a - 1)) • mon (a - 2) b c + (↑b * (↑b - 1)) • mon a (b - 2) c + (↑c * (↑c - 1)) • mon a b (c - 2))
    refine (Submodule.add_mem_iff_left _ (Eim n.le_succ hu)).1 (Eile n.lt_succ_self ⟨(mons ..).add (Eis hu),fun f h => ?_,fun h => (l h).elim⟩)
    --> f : Space → ℝ;  h : ContDiff ℝ (↑⊤) f  ⊢ DD f (mon a b c + u) = ↑n * (↑n + 1) * NN f (mon a b c + u)
    rw [DDa h (mons ..) (Eis hu),NNa h (mons ..) (Eis hu),d f h,monD h,NNa h (Eis (add_mem p q)) (Eis r),NNa h (Eis p) (Eis q)]
    --> ⊢ (↑a + ↑b + ↑c) * (↑a + ↑b + ↑c + 1) * NN f (mon a b c) - ↑a * (↑a - 1) * NN f (mon (a - 2) b c) - ↑b * (↑b - 1) * NN f (mon a (b - 2) c) - ↑c * (↑c - 1) * NN f (mon a b (c - 2)) + (↑n * (↑n + 1) * NN f u + (NN f ((↑a * (↑a - 1)) • mon (a - 2) b c) + NN f ((↑b * (↑b - 1)) • mon a (b - 2) c) + NN f ((↑c * (↑c - 1)) • mon a b (c - 2)))) = ↑n * (↑n + 1) * (NN f (mon a b c) + NN f u)
    simp only [NNs,e]; push_cast; /-> ⊢ … + ((↑a + ↑b + ↑c) * (↑a + ↑b + ↑c + 1) * NN f u + (↑a * (↑a - 1) * NN f (mon (a - 2) b c) + ↑b * (↑b - 1) * NN f (mon a (b - 2) c) + ↑c * (↑c - 1) * NN f (mon a b (c - 2)))) = (↑a + ↑b + ↑c) * (↑a + ↑b + ↑c + 1) * (NN f (mon a b c) + NN f u) -/ ring
lemma gap0 {f g n} (h : Sm f) (z : ∀ a b c, a+b+c<2 → NN f (mon a b c)=0) (hg : g∈Ei n) : 12*NN f g-6*NN g g≤DD f f := by
  obtain ⟨v,hv,rfl⟩ := (Submodule.mem_iSup_iff_exists_finsupp _ _).1 hg
  --> v : Fin n →₀ Space → ℝ;  hv : ∀ (i : Fin n), v i ∈ Eig ↑i;  hg : (v.sum fun _i xi => xi) ∈ Ei n
  --> ⊢ 12 * NN f (v.sum fun _i xi => xi) - 6 * NN (v.sum fun _i xi => xi) (v.sum fun _i xi => xi) ≤ DD f f
  rw [Finsupp.sum_fintype _ _ (by simp)]
  --> ⊢ 12 * NN f (∑ i, v i) - 6 * NN (∑ i, v i) (∑ i, v i) ≤ DD f f
  have o (i j) (ne : i≠j) : NN (v i) (v j)=0 := by
    have a := (hv i).2.1 _ (hv j).1
    --> a : DD (v j) (v i) = ↑↑i * (↑↑i + 1) * NN (v j) (v i)
    rw [DDc,NNc,(hv j).2.1 _ (hv i).1] at a
    --> a : ↑↑j * (↑↑j + 1) * NN (v i) (v j) = ↑↑i * (↑↑i + 1) * NN (v i) (v j)
    by_contra c
    --> c : ¬NN (v i) (v j) = 0  ⊢ False
    have := mul_right_cancel₀ c a
    --> this : ↑↑j * (↑↑j + 1) = ↑↑i * (↑↑i + 1)
    norm_cast at this
    --> this : ↑j * (↑j + 1) = ↑i * (↑i + 1)
    exact ne (Fin.ext (by nlinarith))
  have key (s : Finset (Fin n)) : ∀ g, g=∑ i∈s,v i → Sm g ∧ ∃ u, Sm u ∧ (∀ j∉s,NN (v j) g=0 ∧ NN (v j) u=0) ∧ 12*NN f g-6*NN g g≤2*DD f u-DD u u := by
    induction s using Finset.induction with
    --> ⊢ ∀ (g : Space → ℝ), g = ∑ i ∈ ∅, v i → ContDiff ℝ (↑⊤) g ∧ ∃ u, ContDiff ℝ (↑⊤) u ∧ (∀ j ∉ ∅, NN (v j) g = 0 ∧ NN (v j) u = 0) ∧ …
    | empty => rintro g rfl; /-> ⊢ ContDiff ℝ (↑⊤) (∑ i ∈ ∅, v i) ∧ ∃ u, ContDiff ℝ (↑⊤) u ∧ (∀ j ∉ ∅, NN (v j) (∑ i ∈ ∅, v i) = 0 ∧ NN (v j) u = 0) ∧ 12 * NN f (∑ i ∈ ∅, v i) - 6 * NN (∑ i ∈ ∅, v i) (∑ i ∈ ∅, v i) ≤ 2 * DD f u - DD u u -/ exact ⟨contDiff_const,0,contDiff_const,by simp [NN,DD,Pi.zero_def]⟩
    | insert i s hi ih =>
      --> i : Fin n;  hi : i ∉ s
      --> ih : ∀ (g : Space → ℝ), g = ∑ i ∈ s, v i → ContDiff ℝ (↑⊤) g ∧ ∃ u, ContDiff ℝ (↑⊤) u ∧ (∀ j ∉ s, NN (v j) g = 0 ∧ NN (v j) u = 0) ∧ 12 * NN f g - 6 * NN g g ≤ 2 * DD f u - DD u u
      --> ⊢ ∀ (g : Space → ℝ), g = ∑ i ∈ insert i s, v i → ContDiff ℝ (↑⊤) g ∧ ∃ u, ContDiff ℝ (↑⊤) u ∧ (∀ j ∉ insert i s, NN (v j) g = 0 ∧ NN (v j) u = 0) ∧ …
      rintro _ rfl
      --> ⊢ ContDiff ℝ (↑⊤) (∑ i ∈ insert i s, v i) ∧ ∃ u, ContDiff ℝ (↑⊤) u ∧ (∀ j ∉ insert i s, NN (v j) (∑ i ∈ insert i s, v i) = 0 ∧ NN (v j) u = 0) ∧ 12 * NN f (∑ i ∈ insert i s, v i) - 6 * NN (∑ i ∈ insert i s, v i) (∑ i ∈ insert i s, v i) ≤ 2 * DD f u - DD u u
      rw [Finset.sum_insert hi]
      --> ⊢ ContDiff ℝ (↑⊤) (v i + ∑ x ∈ s, v x) ∧ ∃ u, ContDiff ℝ (↑⊤) u ∧ (∀ j ∉ insert i s, NN (v j) (v i + ∑ x ∈ s, v x) = 0 ∧ NN (v j) u = 0) ∧ 12 * NN f (v i + ∑ x ∈ s, v x) - 6 * NN (v i + ∑ x ∈ s, v x) (v i + ∑ x ∈ s, v x) ≤ 2 * DD f u - DD u u
      obtain ⟨a,u,b,c,d⟩ := ih _ rfl
      --> a : ContDiff ℝ (↑⊤) (∑ i ∈ s, v i);  u : Space → ℝ;  b : ContDiff ℝ (↑⊤) u
      --> c : ∀ j ∉ s, NN (v j) (∑ i ∈ s, v i) = 0 ∧ NN (v j) u = 0
      --> d : 12 * NN f (∑ i ∈ s, v i) - 6 * NN (∑ i ∈ s, v i) (∑ i ∈ s, v i) ≤ 2 * DD f u - DD u u
      generalize ∑ i∈s,v i=g at *
      --> ih : ∀ (g_1 : Space → ℝ), g_1 = g → ContDiff ℝ (↑⊤) g_1 ∧ ∃ u, ContDiff ℝ (↑⊤) u ∧ (∀ j ∉ s, NN (v j) g_1 = 0 ∧ NN (v j) u = 0) ∧ 12 * NN f g_1 - 6 * NN g_1 g_1 ≤ 2 * DD f u - DD u u
      --> a : ContDiff ℝ (↑⊤) g;  c : ∀ j ∉ s, NN (v j) g = 0 ∧ NN (v j) u = 0
      --> d : 12 * NN f g - 6 * NN g g ≤ 2 * DD f u - DD u u
      --> ⊢ ContDiff ℝ (↑⊤) (v i + g) ∧ ∃ u, ContDiff ℝ (↑⊤) u ∧ (∀ j ∉ insert i s, NN (v j) (v i + g) = 0 ∧ NN (v j) u = 0) ∧ 12 * NN f (v i + g) - 6 * NN (v i + g) (v i + g) ≤ 2 * DD f u - DD u u
      obtain ⟨p,q,r⟩ := hv i
      --> p : ContDiff ℝ (↑⊤) (v i)
      --> q : ∀ (f : Space → ℝ), ContDiff ℝ (↑⊤) f → DD f (v i) = ↑↑i * (↑↑i + 1) * NN f (v i)
      --> r : ↑i < 2 → ∀ (f : Space → ℝ), ContDiff ℝ (↑⊤) f → (∀ (a b c : ℕ), a + b + c < 2 → NN f (mon a b c) = 0) → NN f (v i) = 0
      have N : 0≤NN (v i) (v i) := integral_nonneg fun _ => mul_self_nonneg _
      obtain ⟨t,ht⟩ : ∃ t:ℝ,12*NN f (v i)-6*NN (v i) (v i)≤t*((i:ℕ)*((i:ℕ)+1))*(2*NN f (v i)-t*NN (v i) (v i)) := by
        by_cases l : i.1<2
        --> l : ↑i < 2
        · exact ⟨0,by simp [r l f h z,N]⟩
        --> l : ¬↑i < 2
        have l : (6:ℝ)≤(i:ℕ)*((i:ℕ)+1) := by norm_cast; /-> ⊢ 6 ≤ ↑i * (↑i + 1) -/ nlinarith
        use 6/((i:ℕ)*((i:ℕ)+1))
        --> ⊢ … ≤ 6 / (↑↑i * (↑↑i + 1)) * (↑↑i * (↑↑i + 1)) * (2 * NN f (v i) - 6 / (↑↑i * (↑↑i + 1)) * NN (v i) (v i))
        rw [div_mul_cancel₀ _ (by linarith)]
        --> ⊢ 12 * NN f (v i) - 6 * NN (v i) (v i) ≤ 6 * (2 * NN f (v i) - 6 / (↑↑i * (↑↑i + 1)) * NN (v i) (v i))
        nlinarith [div_le_one_of_le₀ l (by linarith)]
      have p' : Sm (t•v i) := p.const_smul t
      have A : Sm (v i+g) := p.add a
      have B : Sm (t•v i+u) := p'.add b
      refine ⟨A,_,B,fun j hj => ?_,?_⟩
      --> j : Fin n;  hj : j ∉ insert i s  ⊢ NN (v j) (v i + g) = 0 ∧ NN (v j) (t • v i + u) = 0
      · simp at hj
        --> hj : ¬j = i ∧ j ∉ s
        simp [NNa (hv j).1 p a,NNa (hv j).1 p' b,NNs,c j hj.2,o j i hj.1]
      --> ⊢ 12 * NN f (v i + g) - 6 * NN (v i + g) (v i + g) ≤ 2 * DD f (t • v i + u) - DD (t • v i + u) (t • v i + u)
      rw [NNa h p a,NNa A p a,NNc (v i+g),NNc (v i+g),NNa p p a,NNa a p a,NNc g (v i),DDa h p' b,DDa B p' b,DDc (t•v i+u) u,DDa b p' b]
      --> ⊢ 12 * (NN f (v i) + NN f g) - 6 * (NN (v i) (v i) + NN (v i) g + (NN (v i) g + NN g g)) ≤ 2 * (DD f (t • v i) + DD f u) - (DD (t • v i + u) (t • v i) + (DD u (t • v i) + DD u u))
      simp only [DDs p]
      --> ⊢ … ≤ 2 * (t * DD f (v i) + DD f u) - (t * DD (t • v i + u) (v i) + (t * DD u (v i) + DD u u))
      rw [q _ h,q _ B,q _ b,NNc (t•v i+u),NNa p p' b,NNs,NNc u,(c i hi).1,(c i hi).2]
      --> ⊢ 12 * (NN f (v i) + NN f g) - 6 * (NN (v i) (v i) + 0 + (0 + NN g g)) ≤ 2 * (t * (↑↑i * (↑↑i + 1) * NN f (v i)) + DD f u) - (t * (↑↑i * (↑↑i + 1) * (t * NN (v i) (v i) + 0)) + (t * (↑↑i * (↑↑i + 1) * 0) + DD u u))
      linarith
  obtain ⟨-,u,b,-,d⟩ := key Finset.univ _ rfl
  --> u : Space → ℝ;  b : ContDiff ℝ (↑⊤) u
  --> d : 12 * NN f (∑ i, v i) - 6 * NN (∑ i, v i) (∑ i, v i) ≤ 2 * DD f u - DD u u
  refine d.trans ?_
  --> ⊢ 2 * DD f u - DD u u ≤ DD f f
  unfold DD
  --> ⊢ ((2 * S fun x => ∑ k, L k f x * L k u x) - S fun x => ∑ k, L k u x * L k u x) ≤ S fun x => ∑ k, L k f x * L k f x
  rw [← Smul,← Ssub (by fun_prop) (by fun_prop)]
  --> ⊢ (S fun w => 2 * ∑ k, L k f w * L k u w - ∑ k, L k u w * L k u w) ≤ S fun x => ∑ k, L k f x * L k f x
  refine Sle fun w _ => ?_
  --> w : Space;  x✝ : ‖w‖ = 1
  --> ⊢ 2 * ∑ k, L k f w * L k u w - ∑ k, L k u w * L k u w ≤ ∑ k, L k f w * L k f w
  rw [Finset.mul_sum,← Finset.sum_sub_distrib]
  --> ⊢ ∑ x, (2 * (L x f w * L x u w) - L x u w * L x u w) ≤ ∑ k, L k f w * L k f w
  exact Finset.sum_le_sum fun k _ => by nlinarith [sq_nonneg (L k f w-L k u w)]
lemma gap {f} (h : Sm f) (z : ∀ a b c, a+b+c<2 → NN f (mon a b c)=0) : 6*NN f f≤DD f f := by
  let M : Submonoid C(Space,ℝ) := ⟨⟨{g | ∃ a b c, ⇑g=mon a b c},by
    --> ⊢ ∀ {a b : C(Space, ℝ)}, a ∈ {g | ∃ a b c, ⇑g = mon a b c} → b ∈ {g | ∃ a b c, ⇑g = mon a b c} → a * b ∈ {g | ∃ a b c, ⇑g = mon a b c}
    rintro f g ⟨a,b,c,p⟩ ⟨d,e,k,q⟩; refine ⟨a+d,b+e,c+k,?_⟩; ext x; simp [p,q,mon]; ring⟩,⟨0,0,0,by ext; /-> x✝ : Space  ⊢ 1 x✝ = mon 0 0 0 x✝ -/ simp [mon]⟩⟩
  let A := Algebra.adjoin ℝ (M : Set C(Space,ℝ))
  have sep : A.SeparatesPoints := by
    intro x y ne
    --> x y : Space;  ne : x ≠ y  ⊢ ∃ f ∈ (fun f => ⇑f) '' ↑A, f x ≠ f y
    obtain ⟨i,hi⟩ : ∃ i,x i≠y i := by contrapose! ne; ext i; /-> ne : ∀ (i : Fin 3), x.ofLp i = y.ofLp i;  i : Fin 3  ⊢ x.ofLp i = y.ofLp i -/ exact ne i
    refine ⟨_,⟨⟨fun x => x i,by fun_prop⟩,Algebra.subset_adjoin ?_,rfl⟩,hi⟩
    --> ⊢ { toFun := fun x => x.ofLp i, continuous_toFun := ⋯ } ∈ ↑M
    refine ⟨if i=0 then 1 else 0,if i=1 then 1 else 0,if i=2 then 1 else 0,?_⟩
    --> ⊢ ⇑… = mon (if i = 0 then 1 else 0) (if i = 1 then 1 else 0) (if i = 2 then 1 else 0)
    ext x; /-> ne : x✝ ≠ y;  hi : x✝.ofLp i ≠ y.ofLp i  ⊢ … x = mon (if i = 0 then 1 else 0) (if i = 1 then 1 else 0) (if i = 2 then 1 else 0) x -/ fin_cases i <;> simp [mon]
  apply le_of_forall_pos_le_add; intro ε hε
  --> ε : ℝ;  hε : 0 < ε  ⊢ 6 * NN f f ≤ DD f f + ε
  obtain ⟨g,hg,c⟩ := ContinuousMap.exists_mem_subalgebra_near_continuous_of_isCompact_of_separatesPoints sep ⟨f,h.continuous⟩ (isCompact_sphere (0:Space) 1) (ε:=√(ε/6)) (by positivity)
  --> g : C(Space, ℝ);  hg : g ∈ A
  --> c : ∀ x ∈ Metric.sphere 0 1, ‖g x - { toFun := f, continuous_toFun := ⋯ } x‖ < √(ε / 6)
  obtain ⟨n,hn⟩ : ∃ n,⇑g∈Ei n := by
    have : g∈A.toSubmodule := hg
    rw [Algebra.adjoin_eq_span,Submonoid.closure_eq] at this
    --> this : g ∈ Submodule.span ℝ ↑M
    clear c hg
    induction this using Submodule.span_induction with
    --> h : g ∈ ↑M
    | mem g h => obtain ⟨a,b,c,e⟩ := h; /-> h : ContDiff ℝ (↑⊤) f;  a b c : ℕ;  e : ⇑g = mon a b c -/ exact ⟨_,e ▸ monE _ a b c (Nat.lt_succ_self _)⟩
    --> ⊢ ∃ n, ⇑0 ∈ Ei n
    | zero => exact ⟨0,zero_mem _⟩
    --> x y : C(Space, ℝ);  hx✝ : x ∈ Submodule.span ℝ ↑M;  hy✝ : y ∈ Submodule.span ℝ ↑M;  a : ∃ n, ⇑x ∈ Ei n
    --> b : ∃ n, ⇑y ∈ Ei n  ⊢ ∃ n, ⇑(x + y) ∈ Ei n
    | add x y _ _ a b => obtain ⟨n,a⟩ := a; obtain ⟨m,b⟩ := b; /-> n : ℕ;  a : ⇑x ∈ Ei n;  m : ℕ;  b : ⇑y ∈ Ei m -/ exact ⟨n+m,add_mem (Eim (by omega) a) (Eim (by omega) b)⟩
    --> t : ℝ;  x : C(Space, ℝ);  hx✝ : x ∈ Submodule.span ℝ ↑M;  a : ∃ n, ⇑x ∈ Ei n  ⊢ ∃ n, ⇑(t • x) ∈ Ei n
    | smul t x _ a => exact a.imp fun n a => Submodule.smul_mem _ t a
  have : S (fun w => f w*f w+g w*g w)≤S (fun w => 2*(f w*g w)+ε/6) := Sle fun w hw => by
    --> w : Space;  hw : ‖w‖ = 1  ⊢ f w * f w + g w * g w ≤ 2 * (f w * g w) + ε / 6
    have := (Real.lt_sqrt (norm_nonneg _)).1 (c w (by simpa using hw))
    --> this : ‖g w - { toFun := f, continuous_toFun := ⋯ } w‖ ^ 2 < ε / 6
    simp at this; /-> this : (g w - f w) ^ 2 < ε / 6 -/ linarith
  simp (disch:=fun_prop) only [Sadd,Smul,Sconst] at this
  --> this : ((S fun w => f w * f w) + S fun w => g w * g w) ≤ (2 * S fun w => f w * g w) + ε / 6
  have k := gap0 h z hn
  --> k : 12 * NN f ⇑g - 6 * NN ⇑g ⇑g ≤ DD f f
  unfold NN at *; /-> z : ∀ (a b c : ℕ), a + b + c < 2 → (S fun x => f x * mon a b c x) = 0;  k : ((12 * S fun x => f x * g x) - 6 * S fun x => g x * g x) ≤ DD f f  ⊢ (6 * S fun x => f x * f x) ≤ DD f f + ε -/ linarith
def Y (m : Fin 4) (w : Space) : ℝ := ![1,w 0,w 1,w 2] m
def ll (m : Fin 4) : ℕ := if m=0 then 0 else 1
def gg (m : Fin 4) : ℝ := 2*ll m+1
lemma ggp (m) : 0<gg m := by unfold gg; /-> ⊢ 0 < 2 * ↑(ll m) + 1 -/ positivity
@[fun_prop] lemma Ys (m) : Sm (Y m) := by unfold Y; /-> ⊢ ContDiff ℝ ↑⊤ fun w => ![1, w.ofLp 0, w.ofLp 1, w.ofLp 2] m -/ fin_cases m <;> simp <;> fun_prop
@[fun_prop] lemma Yc (m) : Continuous (Y m) := (Ys m).continuous
def dl (m k : Fin 4) : ℕ := if m=k then 1 else 0
lemma Ym (m) : Y m=mon (dl m 1) (dl m 2) (dl m 3) := by ext w; /-> w : Space  ⊢ Y m w = mon (dl m 1) (dl m 2) (dl m 3) w -/ fin_cases m <;> simp [Y,mon,dl]
lemma YD {f} (h : Sm f) (m) : DD f (Y m)=2*ll m*NN f (Y m) := by
  rw [Ym,monD h]; /-> ⊢ (↑(dl m 1) + ↑(dl m 2) + ↑(dl m 3)) * (↑(dl m 1) + ↑(dl m 2) + ↑(dl m 3) + 1) * NN f (mon (dl m 1) (dl m 2) (dl m 3)) - ↑(dl m 1) * (↑(dl m 1) - 1) * NN f (mon (dl m 1 - 2) (dl m 2) (dl m 3)) - ↑(dl m 2) * (↑(dl m 2) - 1) * NN f (mon (dl m 1) (dl m 2 - 2) (dl m 3)) - ↑(dl m 3) * (↑(dl m 3) - 1) * NN f (mon (dl m 1) (dl m 2) (dl m 3 - 2)) = 2 * ↑(ll m) * NN f (mon (dl m 1) (dl m 2) (dl m 3)) -/ fin_cases m <;> simp [dl,ll] <;> norm_num
lemma YY (m n) : NN (Y m) (Y n)=if m=n then 1/gg m else 0 := by
  have k (a b c) := monD (f:=fun _ => 1) contDiff_const a b c
  --> k : ∀ (a b c : ℕ), DD (fun x => 1) (mon a b c) = (↑a + ↑b + ↑c) * (↑a + ↑b + ↑c + 1) * NN (fun x => 1) (mon a b c) - ↑a * (↑a - 1) * NN (fun x => 1) (mon (a - 2) b c) - ↑b * (↑b - 1) * NN (fun x => 1) (mon a (b - 2) c) - ↑c * (↑c - 1) * NN (fun x => 1) (mon a b (c - 2))
  have : NN (Y m) (Y n)=NN (fun _ => 1) (mon (dl m 1+dl n 1) (dl m 2+dl n 2) (dl m 3+dl n 3)) := Sc fun w _ => by simp only [Ym,mon]; /-> w : Space;  x✝ : ‖w‖ = 1  ⊢ w.ofLp 0 ^ dl m 1 * w.ofLp 1 ^ dl m 2 * w.ofLp 2 ^ dl m 3 * (w.ofLp 0 ^ dl n 1 * w.ofLp 1 ^ dl n 2 * w.ofLp 2 ^ dl n 3) = 1 * (w.ofLp 0 ^ (dl m 1 + dl n 1) * w.ofLp 1 ^ (dl m 2 + dl n 2) * w.ofLp 2 ^ (dl m 3 + dl n 3)) -/ ring
  --> this : NN (Y m) (Y n) = NN (fun x => 1) (mon (dl m 1 + dl n 1) (dl m 2 + dl n 2) (dl m 3 + dl n 3))
  have z : NN (fun _ => 1) (mon 0 0 0)=1 := by simp [NN,mon]
  --> z : NN (fun x => 1) (mon 0 0 0) = 1
  rw [this]; clear this
  --> ⊢ NN (fun x => 1) (mon (dl m 1 + dl n 1) (dl m 2 + dl n 2) (dl m 3 + dl n 3)) = if m = n then 1 / gg m else 0
  specialize k (dl m 1+dl n 1) (dl m 2+dl n 2) (dl m 3+dl n 3)
  fin_cases m <;> fin_cases n <;> simp [dl,DD,gg,ll,z] at k ⊢ <;> grind
def rem (f : Space → ℝ) (w : Space) := f w-∑ m,gg m*NN f (Y m)*Y m w
lemma rems {f} (h : Sm f) : Sm (rem f) := by unfold rem; /-> ⊢ ContDiff ℝ ↑⊤ fun w => f w - ∑ m, gg m * NN f (Y m) * Y m w -/ fun_prop
lemma remN {f g} (h : Continuous f) (k : Continuous g) : NN g (rem f)=NN g f-∑ m,gg m*NN f (Y m)*NN g (Y m) := by
  change _=S _-∑ m,gg m*NN f (Y m)*S _
  --> ⊢ NN g (rem f) = (S fun x => g x * f x) - ∑ m, gg m * NN f (Y m) * S fun x => g x * Y m x
  simp only [← Smul]
  --> ⊢ NN g (rem f) = (S fun x => g x * f x) - ∑ x, S fun w => gg x * NN f (Y x) * (g w * Y x w)
  rw [← Ssum _ (by fun_prop),← Ssub (by fun_prop) (by fun_prop)]
  --> ⊢ NN g (rem f) = S fun w => g w * f w - ∑ i, gg i * NN f (Y i) * (g w * Y i w)
  apply Sc; intro w _; simp only [rem,Fin.sum_univ_four]; /-> w : Space;  a✝ : ‖w‖ = 1  ⊢ g w * (f w - (gg 0 * NN f (Y 0) * Y 0 w + gg 1 * NN f (Y 1) * Y 1 w + gg 2 * NN f (Y 2) * Y 2 w + gg 3 * NN f (Y 3) * Y 3 w)) = g w * f w - (gg 0 * NN f (Y 0) * (g w * Y 0 w) + gg 1 * NN f (Y 1) * (g w * Y 1 w) + gg 2 * NN f (Y 2) * (g w * Y 2 w) + gg 3 * NN f (Y 3) * (g w * Y 3 w)) -/ ring
lemma remD {f g} (h : Sm f) (k : Sm g) : DD g (rem f)=DD g f-∑ m,gg m*NN f (Y m)*DD g (Y m) := by
  simp only [DD,← Smul]
  --> ⊢ (S fun x => ∑ k, L k g x * L k (rem f) x) = (S fun x => ∑ k, L k g x * L k f x) - ∑ m, S fun w => gg m * NN f (Y m) * ∑ k, L k g w * L k (Y m) w
  rw [← Ssum _ (by fun_prop),← Ssub (by fun_prop) (by fun_prop)]
  --> ⊢ … = S fun w => ∑ k, L k g w * L k f w - ∑ i, gg i * NN f (Y i) * ∑ k, L k g w * L k (Y i) w
  apply Sc; intro w _; unfold rem; simp (disch:=fun_prop) only [Fin.sum_univ_four,Fin.sum_univ_three,Lsub,Ladd,Lmul,Lconst]; /-> w : Space;  a✝ : ‖w‖ = 1  ⊢ (long) -/ ring
lemma remY {f} (h : Continuous f) (m) : NN (rem f) (Y m)=0 := by
  rw [NNc,remN h (Yc m),NNc]; simp [YY]; have := ggp m; field_simp; /-> this : 0 < gg m  ⊢ NN f (Y m) * (1 - 1) = 0 -/ ring
lemma remNN {f} (h : Continuous f) : NN f f=NN (rem f) (rem f)+∑ m,gg m*NN f (Y m)^2 := by
  rw [remN h (by unfold rem; fun_prop),NNc (rem f) f,remN h h]; /-> ⊢ NN f f = NN f f - ∑ m, gg m * NN f (Y m) * NN f (Y m) - ∑ m, gg m * NN f (Y m) * NN (rem f) (Y m) + ∑ m, gg m * NN f (Y m) ^ 2 -/ simp [remY h,sq,mul_assoc]
lemma remDD {f} (h : Sm f) : 6*NN (rem f) (rem f)+∑ m,gg m*NN f (Y m)*(2*ll m*NN f (Y m))≤DD f f := by
  have := gap (rems h) fun a b c l => by
    --> a b c : ℕ;  l : a + b + c < 2  ⊢ NN (rem f) (mon a b c) = 0
    obtain ⟨m,rfl,rfl,rfl⟩ : ∃ m,a=dl m 1 ∧ b=dl m 2 ∧ c=dl m 3 := by
      simp [Fin.exists_fin_succ,dl]; /-> ⊢ a = 0 ∧ b = 0 ∧ c = 0 ∨ a = 1 ∧ b = 0 ∧ c = 0 ∨ a = 0 ∧ b = 1 ∧ c = 0 ∨ a = 0 ∧ b = 0 ∧ c = 1 -/ omega
    --> ⊢ NN (rem f) (mon (dl m 1) (dl m 2) (dl m 3)) = 0
    rw [← Ym,remY h.continuous]
  --> this : 6 * NN (rem f) (rem f) ≤ DD (rem f) (rem f)
  rw [remD h (rems h),DDc (rem f) f,remD h h] at this
  --> this : 6 * NN (rem f) (rem f) ≤ DD f f - ∑ m, gg m * NN f (Y m) * DD f (Y m) - ∑ m, gg m * NN f (Y m) * DD (rem f) (Y m)
  simp [YD h,YD (rems h),remY h.continuous] at this
  --> this : 6 * NN (rem f) (rem f) ≤ DD f f - ∑ x, gg x * NN f (Y x) * (2 * ↑(ll x) * NN f (Y x))
  linarith
def gr (f : Space → ℝ) (x : Space) := ∑ k,fderiv ℝ f x (ee k)^2/2
lemma radD {f : Space → ℝ} (h : Sm f) (r : ℝ) (w) : HasDerivAt (fun r : ℝ => f (r•w)) (fderiv ℝ f (r•w) w) r := by
  simpa [Function.comp_def] using (fd h _).comp_hasDerivAt r ((hasDerivAt_id r).smul_const w)
lemma grS {f} (h : Sm f) (r : ℝ) : r^2*S (fun w => gr f (r•w))=r^2/2*S (fun w => fderiv ℝ f (r•w) w^2)+1/2*DD (fun w => f (r•w)) (fun w => f (r•w)) := by
  have c := h.continuous_fderiv (by simp)
  --> c : Continuous (fderiv ℝ f)
  simp only [DD,← Smul]
  --> ⊢ (S fun w => r ^ 2 * gr f (r • w)) = (S fun w => r ^ 2 / 2 * (fderiv ℝ f (r • w)) w ^ 2) + S fun w => 1 / 2 * ∑ k, L k (fun w => f (r • w)) w * L k (fun w => f (r • w)) w
  rw [← Sadd (by fun_prop) (by fun_prop)]
  --> ⊢ (S fun w => r ^ 2 * gr f (r • w)) = S fun w => … + …
  apply Sc; intro w hw
  --> w : Space;  hw : ‖w‖ = 1  ⊢ r ^ 2 * gr f (r • w) = …
  have l (k) : L k (fun w => f (r•w)) w=r*fderiv ℝ f (r•w) (J k w) := by simp [L,fderiv_comp_smul]
  simp only [l,gr]
  --> ⊢ r ^ 2 * ∑ k, (fderiv ℝ f (r • w)) (ee k) ^ 2 / 2 = … + 1 / 2 * ∑ x, r * (fderiv ℝ f (r • w)) (J x w) * (r * (fderiv ℝ f (r • w)) (J x w))
  generalize fderiv ℝ f (r•w)=D
  --> D : Space →L[ℝ] ℝ
  --> ⊢ r ^ 2 * ∑ k, D (ee k) ^ 2 / 2 = r ^ 2 / 2 * D w ^ 2 + 1 / 2 * ∑ x, r * D (J x w) * (r * D (J x w))
  have : w=w 0•ee 0+w 1•ee 1+w 2•ee 2 := by ext i; /-> i : Fin 3  ⊢ w.ofLp i = (w.ofLp 0 • ee 0 + w.ofLp 1 • ee 1 + w.ofLp 2 • ee 2).ofLp i -/ fin_cases i <;> simp [ee]
  rw [congrArg D this]
  --> ⊢ r ^ 2 * ∑ k, D (ee k) ^ 2 / 2 = r ^ 2 / 2 * D (w.ofLp 0 • ee 0 + w.ofLp 1 • ee 1 + w.ofLp 2 • ee 2) ^ 2 + …
  simp [Fin.sum_univ_three,J]
  linear_combination -(r^2/2*(D (ee 0)^2+D (ee 1)^2+D (ee 2)^2))*nsq1 hw
macro "ii" : tactic => `(tactic| (intros; apply Continuous.intervalIntegrable; fun_prop))
def rq (z : ℝ → ℝ) (l : ℝ) (f d : ℝ → ℝ) (r : ℝ) := r^2/2*d r^2+(r*z r+l)*f r^2
lemma angular {z : ℝ → ℝ} {R : ℝ} (hR : 0≤R) (hz : Continuous z)
    (H : ∀ f d,(∀ r,HasDerivAt f (d r) r) → Continuous d → 0≤∫ r in 0..R,rq z 3 f d r) {f} (h : Sm f) :
    ∑ m,gg m*∫ r in 0..R,rq z (ll m) (fun r => NN (fun w => f (r•w)) (Y m)) (fun r => NN (fun w => fderiv ℝ f (r•w) w) (Y m)) r
    ≤ ∫ r in 0..R,r^2*S (fun w => gr f (r•w))+r*z r*S (fun w => f (r•w)^2) := by
  have c := h.continuous_fderiv (by simp)
  --> c : Continuous (fderiv ℝ f)
  have c' := h.continuous
  --> c' : Continuous f
  let G (r : ℝ) (w : Space) := rq z 3 (fun r => rem (fun w => f (r•w)) w) (fun r => rem (fun w => fderiv ℝ f (r•w) w) w) r
  have c1 (m) : Continuous fun r : ℝ => NN (fun w => f (r•w)) (Y m) := Scont (by fun_prop)
  have c2 (m) : Continuous fun r : ℝ => NN (fun w => fderiv ℝ f (r•w) w) (Y m) := Scont (by fun_prop)
  have cG : Continuous fun p : ℝ × Space => G p.1 p.2 := by
    refine .add (.mul (by fun_prop) (.pow (.sub (by fun_prop) ?_) 2)) (.mul (by fun_prop) (.pow (.sub (by fun_prop) ?_) 2))
    --> ⊢ Continuous fun p => ∑ m, gg m * NN (fun w => (fderiv ℝ f (p.1 • w)) w) (Y m) * Y m p.2
    · exact continuous_finset_sum _ fun m _ => ((c2 m).fst'.const_mul _).mul (Yc m).snd'
    --> ⊢ Continuous fun p => ∑ m, gg m * NN (fun w => f (p.1 • w)) (Y m) * Y m p.2
    · exact continuous_finset_sum _ fun m _ => ((c1 m).fst'.const_mul _).mul (Yc m).snd'
  have p : 0≤∫ r in 0..R,S (G r) := by
    unfold S
    --> ⊢ 0 ≤ ∫ (r : ℝ) in 0..R, ∫ (w : Space), G r w ∂nu
    rw [intervalIntegral.integral_of_le hR,integral_integral_swap]
    --> ⊢ 0 ≤ ∫ (y : Space), ∫ (x : ℝ) in Ioc 0 R, G x y ∂volume ∂nu
    · refine integral_nonneg fun w => ?_
      --> w : Space  ⊢ 0 w ≤ ∫ (x : ℝ) in Ioc 0 R, G x w ∂volume
      dsimp only; rw [← intervalIntegral.integral_of_le hR]
      --> ⊢ 0 w ≤ ∫ (x : ℝ) in 0..R, G x w
      refine H _ _ (fun r => ?_) (by unfold rem NN; /-> ⊢ Continuous fun r => (fun w => (fderiv ℝ f (r • w)) w) w - ∑ m, (gg m * S fun x => (fun w => (fderiv ℝ f (r • w)) w) x * Y m x) * Y m w -/ fun_prop)
      --> r : ℝ  ⊢ HasDerivAt (fun r => rem (fun w => f (r • w)) w) (rem (fun w => (fderiv ℝ f (r • w)) w) w) r
      exact (radD h r w).fun_sub (.fun_sum fun m _ => ((Sder (fun r w => (radD h r w).mul_const (Y m w)) r (by fun_prop) (by fun_prop)).const_mul _).mul_const _)
    --> ⊢ Integrable (Function.uncurry G) ((volume.restrict (Ioc 0 R)).prod nu)
    · rw [← nur,Measure.prod_restrict]
      --> ⊢ Integrable (Function.uncurry G) ((volume.prod nu).restrict (Ioc 0 R ×ˢ Metric.sphere 0 1))
      exact (cG.continuousOn.integrableOn_compact (isCompact_Icc.prod (isCompact_sphere _ _))).mono_set (Set.prod_mono Ioc_subset_Icc_self le_rfl)
  refine (le_add_of_nonneg_right p).trans ?_
  --> ⊢ (∑ m, …) + ∫ (r : ℝ) in 0..R, S (G r) ≤ …
  simp only [← intervalIntegral.integral_const_mul]
  --> ⊢ (∑ x, ∫ (x_1 : ℝ) in 0..R, gg x * rq z (↑(ll x)) (fun r => NN (fun w => f (r • w)) (Y x)) (fun r => NN (fun w => (fderiv ℝ f (r • w)) w) (Y x)) x_1) + ∫ (r : ℝ) in 0..R, S (G r) ≤ …
  have i := (Scont cG).intervalIntegrable (μ:=volume) 0 R
  --> i : IntervalIntegrable (fun r => S (G r)) volume 0 R
  rw [← intervalIntegral.integral_finset_sum (by unfold rq NN; ii),← intervalIntegral.integral_add (by unfold rq NN; ii) i]
  --> ⊢ ∫ (x : ℝ) in 0..R, ∑ i, gg i * rq z (↑(ll i)) (fun r => NN (fun w => f (r • w)) (Y i)) (fun r => NN (fun w => (fderiv ℝ f (r • w)) w) (Y i)) x + S (G x) ≤ …
  refine intervalIntegral.integral_mono_on hR (.add (by unfold rq NN; ii) i) (by unfold gr; ii) fun r _ => ?_
  --> r : ℝ;  x✝ : r ∈ Icc 0 R  ⊢ ∑ i, gg i * rq z (↑(ll i)) … … r + S (G r) ≤ …
  have a := remNN (f:=fun w => f (r•w)) (by fun_prop)
  --> a : (NN (fun w => f (r • w)) fun w => f (r • w)) = NN (rem fun w => f (r • w)) (rem fun w => f (r • w)) + ∑ m, gg m * NN (fun w => f (r • w)) (Y m) ^ 2
  have b := remNN (f:=fun w => fderiv ℝ f (r•w) w) (by fun_prop)
  --> b : (NN (fun w => (fderiv ℝ f (r • w)) w) fun w => (fderiv ℝ f (r • w)) w) = NN (rem fun w => (fderiv ℝ f (r • w)) w) (rem fun w => (fderiv ℝ f (r • w)) w) + ∑ m, gg m * NN (fun w => (fderiv ℝ f (r • w)) w) (Y m) ^ 2
  have d := remDD (f:=fun w => f (r•w)) (by fun_prop)
  --> d : 6 * NN (rem fun w => f (r • w)) (rem fun w => f (r • w)) + ∑ m, gg m * NN (fun w => f (r • w)) (Y m) * (2 * ↑(ll m) * NN (fun w => f (r • w)) (Y m)) ≤ DD (fun w => f (r • w)) fun w => f (r • w)
  have e (f : Space → ℝ) : S (fun w => f w^2)=NN f f := by simp [NN,sq]
  simp only [G,rq]
  --> ⊢ (∑ i, gg i * (r ^ 2 / 2 * … ^ 2 + (r * z r + ↑(ll i)) * NN (fun w => f (r • w)) (Y i) ^ 2) + S fun w => r ^ 2 / 2 * rem (fun w => (fderiv ℝ f (r • w)) w) w ^ 2 + (r * z r + 3) * rem (fun w => f (r • w)) w ^ 2) ≤ …
  rw [grS h,Sadd (by unfold rem; fun_prop) (by unfold rem; /-> ⊢ Continuous fun w => (r * z r + 3) * ((fun w => f (r • w)) w - ∑ m, gg m * NN (fun w => f (r • w)) (Y m) * Y m w) ^ 2 -/ fun_prop)]
  --> ⊢ … + ((S fun w => …) + S fun w => …) ≤ ((r ^ 2 / 2 * S fun w => (fderiv ℝ f (r • w)) w ^ 2) + 1 / 2 * DD (fun w => f (r • w)) fun w => f (r • w)) + r * z r * S fun w => f (r • w) ^ 2
  simp only [Smul,e]; rw [a,b]
  simp only [Fin.sum_univ_four] at d ⊢
  --> d : … + (gg 0 * NN (fun w => f (r • w)) (Y 0) * (2 * ↑(ll 0) * NN (fun w => f (r • w)) (Y 0)) + gg 1 * NN (fun w => f (r • w)) (Y 1) * (2 * ↑(ll 1) * NN (fun w => f (r • w)) (Y 1)) + gg 2 * NN (fun w => f (r • w)) (Y 2) * (2 * ↑(ll 2) * NN (fun w => f (r • w)) (Y 2)) + gg 3 * NN (fun w => f (r • w)) (Y 3) * (2 * ↑(ll 3) * NN (fun w => f (r • w)) (Y 3))) ≤ …
  --> ⊢ (long)
  linarith
end
noncomputable section
open MeasureTheory Set Real Filter Topology
def qq (r s t : ℝ) := √(r^2+s^2-2*r*s*t)
lemma qqn {e w : Space} (a : ‖e‖=1) (b : ‖w‖=1) (r s : ℝ) : ‖r•e-s•w‖=qq r s (inner ℝ e w) := by
  rw [← sqrt_sq (norm_nonneg _),norm_sub_sq_real,qq]; congr 1
  --> ⊢ ‖r • e‖ ^ 2 - 2 * inner ℝ (r • e) (s • w) + ‖s • w‖ ^ 2 = r ^ 2 + s ^ 2 - 2 * r * s * inner ℝ e w
  simp [norm_smul,a,b,inner_smul_left,inner_smul_right]; /-> ⊢ r ^ 2 - 2 * (s * (r * inner ℝ e w)) + s ^ 2 = r ^ 2 + s ^ 2 - 2 * r * s * inner ℝ e w -/ ring
lemma qqp {r s t : ℝ} (a : 0<r) (b : 0<s) (h : t<1) : 0<r^2+s^2-2*r*s*t := by nlinarith [mul_pos a b,sq_nonneg (r-s)]
lemma qqd {r s t : ℝ} (a : 0<r) (b : 0<s) (h : t<1) : HasDerivAt (qq r s) (-(r*s)/qq r s t) t := by
  refine ((((hasDerivAt_id' t).const_mul (2*r*s)).const_sub (r^2+s^2)).sqrt (qqp a b h).ne').congr_deriv ?_
  --> ⊢ -(2 * r * s * 1) / (2 * √(r ^ 2 + s ^ 2 - 2 * r * s * t)) = -(r * s) / qq r s t
  unfold qq; /-> ⊢ -(2 * r * s * 1) / (2 * √(r ^ 2 + s ^ 2 - 2 * r * s * t)) = -(r * s) / √(r ^ 2 + s ^ 2 - 2 * r * s * t) -/ ring
lemma qqi {r s : ℝ} (a : 0<r) (b : 0<s) : IntegrableOn (fun t => (qq r s t)⁻¹) (Ioc (-1) 1) :=
  intervalIntegral.integrableOn_deriv_of_nonneg (g:=fun t => qq r s t/(-(r*s))) (by unfold qq; fun_prop) (fun t h => ((qqd a b h.2).div_const _).congr_deriv (by field_simp)) (fun t _ => by unfold qq; /-> ⊢ 0 ≤ (√(r ^ 2 + s ^ 2 - 2 * r * s * t))⁻¹ -/ positivity)
lemma shell {r s : ℝ} (a : 0<r) (b : 0<s) {e : Space} (he : ‖e‖=1) {g : ℝ → ℝ} (hg : Continuous g) :
    S (fun w => g ‖r•e-s•w‖/‖r•e-s•w‖)=(∫ t in |r-s|..r+s,g t)/(2*r*s) := by
  rw [Sc (g:=fun w => g (qq r s (inner ℝ e w))/qq r s (inner ℝ e w)) (fun w hw => by rw [qqn he hw]),archS e he (fun t => g (qq r s t)/qq r s t) (by unfold qq; /-> ⊢ Measurable fun t => g √(r ^ 2 + s ^ 2 - 2 * r * s * t) / √(r ^ 2 + s ^ 2 - 2 * r * s * t) -/ fun_prop)]
  --> ⊢ (∫ (t : ℝ) in -1..1, g (qq r s t) / qq r s t) / 2 = (∫ (t : ℝ) in |r - s|..r + s, g t) / (2 * r * s)
  have d (x) := (hg.integral_hasStrictDerivAt |r-s| x).hasDerivAt
  --> d : ∀ (x : ℝ), HasDerivAt (fun u => ∫ (x : ℝ) in |r - s|..u, g x) (g x) x
  have c : Continuous (qq r s) := by unfold qq; /-> ⊢ Continuous fun t => √(r ^ 2 + s ^ 2 - 2 * r * s * t) -/ fun_prop
  rw [intervalIntegral.integral_eq_sub_of_hasDerivAt_of_le (f:=fun t => (∫ x in |r-s|..qq r s t,g x)/(-(r*s))) (by norm_num)]
  --> ⊢ ((∫ (x : ℝ) in |r - s|..qq r s 1, g x) / -(r * s) - (∫ (x : ℝ) in |r - s|..qq r s (-1), g x) / -(r * s)) / 2 = …
  · rw [show qq r s 1=|r-s| by rw [← sqrt_sq_eq_abs,qq]; congr 1; ring,show qq r s (-1)=r+s by rw [← sqrt_sq (add_pos a b).le,qq]; congr 1; /-> ⊢ r ^ 2 + s ^ 2 - 2 * r * s * -1 = (r + s) ^ 2 -/ ring]
    --> ⊢ ((∫ (x : ℝ) in |r - s|..|r - s|, g x) / -(r * s) - (∫ (x : ℝ) in |r - s|..r + s, g x) / -(r * s)) / 2 = …
    simp; /-> ⊢ -((∫ (x : ℝ) in |r - s|..r + s, g x) / -(r * s)) / 2 = (∫ (x : ℝ) in |r - s|..r + s, g x) / (2 * r * s) -/ field_simp
  --> ⊢ ContinuousOn (fun t => (∫ (x : ℝ) in |r - s|..qq r s t, g x) / -(r * s)) (Icc (-1) 1)
  · exact (((continuous_iff_continuousAt.2 fun x => (d x).continuousAt).comp c).div_const _).continuousOn
  --> ⊢ ∀ x ∈ Ioo (-1) 1, HasDerivAt (fun t => (∫ (x : ℝ) in |r - s|..qq r s t, g x) / -(r * s)) (g (qq r s x) / qq r s x) x
  · exact fun t h => (((d _).comp t (qqd a b h.2)).div_const _).congr_deriv (by field_simp)
  --> ⊢ IntervalIntegrable (fun t => g (qq r s t) / qq r s t) volume (-1) 1
  · exact ((intervalIntegrable_iff_integrableOn_Ioc_of_le (by norm_num)).2 (qqi a b)).continuousOn_mul (hg.comp c).continuousOn
lemma dec (x : Space) (h : x≠0) : ∃ (r : ℝ) (e : Space),0<r ∧ ‖e‖=1 ∧ x=r•e :=
  ⟨‖x‖,‖x‖⁻¹•x,by simpa,by simp [norm_smul,h],by simp [smul_smul,h]⟩
lemma newton (x : Space) {s : ℝ} (b : 0<s) : S (fun w => ‖x-s•w‖⁻¹)=(max ‖x‖ s)⁻¹ := by
  by_cases h : x=0
  --> h : x = 0
  · rw [Sc (g:=fun _ => s⁻¹) fun w hw => by simp [h,nsm b hw]]; /-> ⊢ (S fun x => s⁻¹) = (max ‖x‖ s)⁻¹ -/ simp [h,b.le]
  --> h : ¬x = 0
  obtain ⟨r,e,a,he,rfl⟩ := dec x h
  --> r : ℝ;  e : Space;  a : 0 < r;  he : ‖e‖ = 1;  h : ¬r • e = 0
  --> ⊢ (S fun w => ‖r • e - s • w‖⁻¹) = (max ‖r • e‖ s)⁻¹
  have := shell a b he (g:=fun _ => 1) continuous_const
  --> this : (S fun w => 1 / ‖r • e - s • w‖) = (∫ (t : ℝ) in |r - s|..r + s, 1) / (2 * r * s)
  simp at this
  --> this : (S fun w => ‖r • e - s • w‖⁻¹) = (r + s - |r - s|) / (2 * r * s)
  rw [this,nsm a he]
  --> ⊢ (r + s - |r - s|) / (2 * r * s) = (max r s)⁻¹
  rcases le_total r s with h|h
  --> h : r ≤ s
  · rw [max_eq_right h,abs_of_nonpos (by linarith)]; field_simp; /-> ⊢ r + s - -(r - s) = r * 2 -/ ring
  --> h : s ≤ r
  · rw [max_eq_left h,abs_of_nonneg (by linarith)]; field_simp; /-> ⊢ r + s - (r - s) = s * 2 -/ ring
notation "oR" => ENNReal.ofReal
def kr (x y : Space) : ENNReal := (oR ‖x-y‖)⁻¹
@[fun_prop] lemma kerm : Measurable fun p : Space × Space => kr p.1 p.2 := by unfold kr; fun_prop
lemma newtonL (x c : Space) {s : ℝ} (b : 0<s) : ∫⁻ w,kr x (c+s•w) ∂nu=oR (max ‖x-c‖ s)⁻¹ := by
  simp only [kr,← sub_sub]; generalize x-c=x
  --> ⊢ ∫⁻ (w : Space), (oR ‖x - s • w‖)⁻¹ ∂nu = oR (max ‖x‖ s)⁻¹
  have n := newton x b
  --> n : (S fun w => ‖x - s • w‖⁻¹) = (max ‖x‖ s)⁻¹
  rw [← n,S,ofReal_integral_eq_lintegral_ofReal (.of_integral_ne_zero (by unfold S at n; rw [n]; positivity)) (.of_forall fun _ => by positivity)]
  --> ⊢ ∫⁻ (w : Space), (oR ‖x - s • w‖)⁻¹ ∂nu = ∫⁻ (x_1 : Space), oR ‖x - s • x_1‖⁻¹ ∂nu
  suffices ∀ᵐ w ∂nu,0<‖x-s•w‖ from lintegral_congr_ae (this.mono fun w h => (ENNReal.ofReal_inv_of_pos h).symm)
  by_cases h : x=0
  --> h : x = 0
  · exact nu1.mono fun w hw => by rwa [h,zero_sub,norm_neg,nsm b hw]
  --> h : ¬x = 0
  obtain ⟨r,e,a,he,rfl⟩ := dec x h
  --> r : ℝ;  e : Space;  a : 0 < r;  he : ‖e‖ = 1;  n : (S fun w => ‖r • e - s • w‖⁻¹) = (max ‖r • e‖ s)⁻¹
  --> h : ¬r • e = 0  ⊢ ∀ᵐ (w : Space) ∂nu, 0 < ‖r • e - s • w‖
  have : ∀ᵐ t ∂nu.map (inner ℝ e),t<1 := by
    rw [arch e he,← restrict_Ioo_eq_restrict_Ioc]; /-> ⊢ ∀ᵐ (t : ℝ) ∂2⁻¹ • volume.restrict (Ioo (-1) 1), t < 1 -/ exact Measure.ae_smul_measure ((ae_restrict_mem measurableSet_Ioo).mono fun _ h => h.2) _
  filter_upwards [nu1,ae_of_ae_map (by fun_prop) this] with w hw h
  --> w : Space;  hw : ‖w‖ = 1;  h : inner ℝ e w < 1
  rw [qqn he hw]; /-> ⊢ 0 < qq r s (inner ℝ e w) -/ exact sqrt_pos.2 (qqp a b h)
def II (a b : Measure Space) := ∫⁻ x,∫⁻ y,kr x y ∂b ∂a
lemma kerc (x y) : kr x y=kr y x := by simp only [kr,norm_sub_rev]
lemma IIc (a b) [SFinite a] [SFinite b] : II a b=II b a := by
  rw [II,lintegral_lintegral_swap kerm.aemeasurable]; simp only [II,kerc]
def ga (x : Space) (p : ℝ × Space) := oR (√(p.1^3)*rexp (-(2*p.1^2)*‖p.2-x‖^2))
lemma gaI : ∃ c : ENNReal,c≠0 ∧ c≠⊤ ∧ ∀ x y,∫⁻ p,ga x p*ga y p ∂(volume.restrict (Ioi 0)).prod volume=c*kr x y := by
  refine ⟨oR (√(π/4)^3)*oR (√π/2),by positivity,by finiteness,fun x y => ?_⟩
  --> x y : Space  ⊢ … = oR (√(π / 4) ^ 3) * oR (√π / 2) * kr x y
  rw [lintegral_prod _ (by unfold ga; fun_prop),setLIntegral_congr_fun measurableSet_Ioi (g:=fun t => oR (√(π/4)^3)*oR (rexp (-‖x-y‖^2*t^2)))]
  --> ⊢ ∫⁻ (x_1 : ℝ) in Ioi 0, oR (√(π / 4) ^ 3) * oR (rexp (-‖x - y‖ ^ 2 * x_1 ^ 2)) ∂volume = …
  · rw [lintegral_const_mul _ (by fun_prop),mul_assoc,kr]; congr 1
    --> ⊢ ∫⁻ (a : ℝ) in Ioi 0, oR (rexp (-‖x - y‖ ^ 2 * a ^ 2)) ∂volume = oR (√π / 2) * (oR ‖x - y‖)⁻¹
    rcases (norm_nonneg (x-y)).eq_or_lt with h|h
    --> h : 0 = ‖x - y‖
    · rw [← h,ENNReal.ofReal_zero,ENNReal.inv_zero,ENNReal.mul_top (by positivity)]; /-> ⊢ ∫⁻ (a : ℝ) in Ioi 0, oR (rexp (-0 ^ 2 * a ^ 2)) ∂volume = ⊤ -/ simp
    --> h : 0 < ‖x - y‖
    rw [← ofReal_integral_eq_lintegral_ofReal (integrable_exp_neg_mul_sq (by positivity)).integrableOn (.of_forall fun _ => by positivity),integral_gaussian_Ioi,← ENNReal.ofReal_inv_of_pos h,← ENNReal.ofReal_mul (by positivity),sqrt_div pi_pos.le,sqrt_sq h.le]
    --> ⊢ oR (√π / ‖x - y‖ / 2) = oR (√π / 2 * ‖x - y‖⁻¹)
    congr 1; /-> ⊢ √π / ‖x - y‖ / 2 = √π / 2 * ‖x - y‖⁻¹ -/ ring
  --> ⊢ EqOn (fun x_1 => ∫⁻ (y_1 : Space), ga x (x_1, y_1) * ga y (x_1, y_1)) (fun t => oR (√(π / 4) ^ 3) * oR (rexp (-‖x - y‖ ^ 2 * t ^ 2))) (Ioi 0)
  intro t (ht : 0<t)
  --> t : ℝ;  ht : 0 < t
  --> ⊢ (fun x_1 => ∫⁻ (y_1 : Space), ga x (x_1, y_1) * ga y (x_1, y_1)) t = (fun t => oR (√(π / 4) ^ 3) * oR (rexp (-‖x - y‖ ^ 2 * t ^ 2))) t
  have e (z) : ga x (t,z)*ga y (t,z)=oR (t^3*rexp (-‖x-y‖^2*t^2)*rexp (-(4*t^2)*‖z-(1/2:ℝ)•(x+y)‖^2)) := by
    unfold ga; rw [← ENNReal.ofReal_mul (by positivity),mul_mul_mul_comm,mul_self_sqrt (by positivity),mul_assoc (t^3),← exp_add,← exp_add]
    --> ⊢ oR ((t, z).1 ^ 3 * rexp (-(2 * (t, z).1 ^ 2) * ‖(t, z).2 - x‖ ^ 2 + -(2 * (t, z).1 ^ 2) * ‖(t, z).2 - y‖ ^ 2)) = oR (t ^ 3 * rexp (-‖x - y‖ ^ 2 * t ^ 2 + -(4 * t ^ 2) * ‖z - (1 / 2) • (x + y)‖ ^ 2))
    congr 3; simp only [nsq]; simp; ring
  have k : ∫ z:Space,t^3*rexp (-‖x-y‖^2*t^2)*rexp (-(4*t^2)*‖z-(1/2:ℝ)•(x+y)‖^2)=√(π/4)^3*rexp (-‖x-y‖^2*t^2) := by
    rw [integral_const_mul,integral_sub_right_eq_self (fun z:Space => rexp (-(4*t^2)*‖z‖^2)),GaussianFourier.integral_rexp_neg_mul_sq_norm (by positivity),rpow_div_two_eq_sqrt _ (by positivity),rpow_natCast,finrank_euclideanSpace_fin,← div_div,sqrt_div (by positivity),sqrt_sq ht.le]
    --> ⊢ t ^ 3 * rexp (-‖x - y‖ ^ 2 * t ^ 2) * (√(π / 4) / t) ^ 3 = √(π / 4) ^ 3 * rexp (-‖x - y‖ ^ 2 * t ^ 2)
    field_simp
  simp only [e]
  --> ⊢ ∫⁻ (y_1 : Space), oR (t ^ 3 * rexp (-‖x - y‖ ^ 2 * t ^ 2) * rexp (-(4 * t ^ 2) * ‖y_1 - (1 / 2) • (x + y)‖ ^ 2)) = …
  rw [← ofReal_integral_eq_lintegral_ofReal (.of_integral_ne_zero (by rw [k]; positivity)) (.of_forall fun _ => by positivity),k,ENNReal.ofReal_mul (by positivity)]
lemma IIpsd (a b) [SFinite a] [SFinite b] : 2*II a b≤II a a+II b b := by
  obtain ⟨c,c0,c1,h⟩ := gaI
  --> c : ENNReal;  c0 : c ≠ 0;  c1 : c ≠ ⊤
  --> h : ∀ (x y : Space), ∫⁻ (p : ℝ × Space), ga x p * ga y p ∂(volume.restrict (Ioi 0)).prod volume = c * kr x y
  have k (a b) [SFinite a] [SFinite b] : c*II a b=∫⁻ p,(∫⁻ x,ga x p ∂a)*(∫⁻ x,ga x p ∂b) ∂(volume.restrict (Ioi 0)).prod volume := by
    rw [II,lintegral_lintegral kerm.aemeasurable,← lintegral_const_mul' _ _ c1]
    --> ⊢ ∫⁻ (a : Space × Space), c * kr a.1 a.2 ∂a.prod b = …
    simp only [← h]
    --> ⊢ ∫⁻ (a : Space × Space), ∫⁻ (p : ℝ × Space), ga a.1 p * ga a.2 p ∂… ∂a.prod b = ∫⁻ (p : ℝ × Space), (∫⁻ (x : Space), ga x p ∂a) * ∫⁻ (x : Space), ga x p ∂b ∂(volume.restrict (Ioi 0)).prod volume
    rw [lintegral_lintegral_swap (by unfold ga; /-> ⊢ AEMeasurable (Function.uncurry fun a p => oR (√(p.1 ^ 3) * rexp (-(2 * p.1 ^ 2) * ‖p.2 - a.1‖ ^ 2)) * oR (√(p.1 ^ 3) * rexp (-(2 * p.1 ^ 2) * ‖p.2 - a.2‖ ^ 2))) ((a.prod b).prod ((volume.restrict (Ioi 0)).prod volume)) -/ fun_prop)]
    --> ⊢ ∫⁻ (y : ℝ × Space), ∫⁻ (x : Space × Space), ga x.1 y * ga x.2 y ∂a.prod b ∂… = …
    congr 1; ext p; /-> p : ℝ × Space  ⊢ ∫⁻ (x : Space × Space), ga x.1 p * ga x.2 p ∂a.prod b = … -/ exact lintegral_prod_mul (f:=(ga · p)) (g:=(ga · p)) (by unfold ga; fun_prop) (by unfold ga; /-> ⊢ AEMeasurable (fun x => oR (√(p.1 ^ 3) * rexp (-(2 * p.1 ^ 2) * ‖p.2 - x‖ ^ 2))) b -/ fun_prop)
  have m : Measurable fun p => ∫⁻ x,ga x p ∂a := Measurable.lintegral_prod_left (by unfold ga; /-> ⊢ Measurable (Function.uncurry fun x p => oR (√(p.1 ^ 3) * rexp (-(2 * p.1 ^ 2) * ‖p.2 - x‖ ^ 2))) -/ fun_prop)
  rw [← ENNReal.mul_le_mul_iff_right c0 c1,mul_left_comm,mul_add,k,k,k,← lintegral_const_mul' _ _ (by simp),← lintegral_add_left (m.fun_mul m)]
  --> ⊢ ∫⁻ (a_1 : ℝ × Space), 2 * ((∫⁻ (x : Space), ga x a_1 ∂a) * ∫⁻ (x : Space), ga x a_1 ∂b) ∂(volume.restrict (Ioi 0)).prod volume ≤ ∫⁻ (a_1 : ℝ × Space), (∫⁻ (x : Space), ga x a_1 ∂a) * ∫⁻ (x : Space), ga x a_1 ∂a + (∫⁻ (x : Space), ga x a_1 ∂b) * ∫⁻ (x : Space), ga x a_1 ∂b ∂(volume.restrict (Ioi 0)).prod volume
  refine lintegral_mono fun p => ?_
  --> p : ℝ × Space
  --> ⊢ 2 * ((∫⁻ (x : Space), ga x p ∂a) * ∫⁻ (x : Space), ga x p ∂b) ≤ (∫⁻ (x : Space), ga x p ∂a) * ∫⁻ (x : Space), ga x p ∂a + (∫⁻ (x : Space), ga x p ∂b) * ∫⁻ (x : Space), ga x p ∂b
  generalize ∫⁻ x,ga x p ∂a=u; generalize ∫⁻ x,ga x p ∂b=v
  --> u v : ENNReal  ⊢ 2 * (u * v) ≤ u * u + v * v
  cases u; simp; cases v; /-> x✝ : NNReal  ⊢ 2 * (↑x✝ * ⊤) ≤ ↑x✝ * ↑x✝ + ⊤ * ⊤ -/ simp
  --> x✝¹ x✝ : NNReal  ⊢ 2 * (↑x✝¹ * ↑x✝) ≤ ↑x✝¹ * ↑x✝¹ + ↑x✝ * ↑x✝
  norm_cast; rename_i u v; apply ENNReal.coe_le_coe.2; rw [← NNReal.coe_le_coe]; push_cast; /-> u v : NNReal  ⊢ 2 * (↑u * ↑v) ≤ ↑u * ↑u + ↑v * ↑v -/ nlinarith [sq_nonneg ((u:ℝ)-v)]
def sh (c : Space) (b : ℝ) := nu.map fun w => c+b•w
instance (c b) : IsProbabilityMeasure (sh c b) := Measure.isProbabilityMeasure_map (by fun_prop)
def bl (c : Space) (a : ℝ) := (((volume.restrict (Ioc 0 a)).withDensity fun s => oR (3/a^3*s^2)).prod nu).map fun p => c+p.1•p.2
instance (c a) : SFinite (bl c a) := by unfold bl; /-> ⊢ SFinite (Measure.map (fun p => c + p.1 • p.2) (((volume.restrict (Ioc 0 a)).withDensity fun s => oR (3 / a ^ 3 * s ^ 2)).prod nu)) -/ infer_instance
lemma blI {c a v} (ha : 0<a) {f : Space → ENNReal} (hf : Measurable f) (g : ℝ → ℝ) (h : ∀ s,0<s → 0≤g s ∧ ∫⁻ w,f (c+s•w) ∂nu=oR (g s)) (hv : v≠0) (e : 3/a^3*∫ s in 0..a,s^2*g s=v) : ∫⁻ x,f x ∂bl c a=oR v := by
  rw [intervalIntegral.integral_of_le ha.le,← integral_const_mul] at e
  --> e : ∫ (a_1 : ℝ) in Ioc 0 a, 3 / a ^ 3 * (a_1 ^ 2 * g a_1) ∂volume = v
  rw [bl,lintegral_map hf (by fun_prop),lintegral_prod _ (by fun_prop),lintegral_withDensity_eq_lintegral_mul_non_measurable _ (by fun_prop) (.of_forall fun _ => ENNReal.ofReal_lt_top),← e,ofReal_integral_eq_lintegral_ofReal (.of_integral_ne_zero (e ▸ hv)) ((ae_restrict_mem measurableSet_Ioc).mono fun s k => by have := (h s k.1).1; /-> s : ℝ;  k : s ∈ Ioc 0 a;  this : 0 ≤ g s  ⊢ 0 s ≤ 3 / a ^ 3 * (s ^ 2 * g s) -/ positivity)]
  --> ⊢ ∫⁻ (a_1 : ℝ) in Ioc 0 a, ((fun x => oR (3 / a ^ 3 * x ^ 2)) * fun x => ∫⁻ (y : Space), f (c + (x, y).1 • (x, y).2) ∂nu) a_1 = ∫⁻ (x : ℝ) in Ioc 0 a, oR (3 / a ^ 3 * (x ^ 2 * g x)) ∂volume
  refine setLIntegral_congr_fun measurableSet_Ioc fun s k => ?_
  --> s : ℝ;  k : s ∈ Ioc 0 a  ⊢ … s = oR (3 / a ^ 3 * (s ^ 2 * g s))
  simp only [Pi.mul_apply]; /-> ⊢ oR (3 / a ^ 3 * s ^ 2) * ∫⁻ (y : Space), f (c + s • y) ∂nu = oR (3 / a ^ 3 * (s ^ 2 * g s)) -/ rw [(h s k.1).2,← ENNReal.ofReal_mul (by positivity),mul_assoc]
def ph (a d : ℝ) := (3-(min d a/a)^2)/(2*max d a)
lemma php {a d} (h : 0<a) (k : 0≤d) : 0<ph a d := by
  have : (min d a/a)^2≤1 := pow_le_one₀ (by positivity) (div_le_one_of_le₀ (min_le_right _ _) h.le)
  exact div_pos (by linarith) (by positivity)
lemma phc {a} (h : 0<a) : Continuous (ph a) := by unfold ph; fun_prop (disch:=intros; positivity)
lemma ph1 {a d} (h : 0<a) (k : d≤a) : ph a d=3/(2*a)-d^2/(2*a^3) := by rw [ph,min_eq_left k,max_eq_right k]; /-> ⊢ (3 - (d / a) ^ 2) / (2 * a) = 3 / (2 * a) - d ^ 2 / (2 * a ^ 3) -/ field_simp
lemma ph2 {a d} (h : 0<a) (k : a≤d) : ph a d=d⁻¹ := by rw [ph,min_eq_right k,max_eq_left k,div_self h.ne']; /-> ⊢ (3 - 1 ^ 2) / (2 * d) = d⁻¹ -/ ring
lemma ipoly {f : ℝ → ℝ} {a b : ℝ} (h : a≤b) (p q r s t : ℝ) (e : ∀ x,a<x → x≤b → f x=p+q*x+r*x^2+s*x^3+t*x^4) : ∫ x in a..b,f x=p*(b-a)+q*(b^2-a^2)/2+r*(b^3-a^3)/3+s*(b^4-a^4)/4+t*(b^5-a^5)/5 := by
  rw [intervalIntegral.integral_congr_ae (g:=fun x => p+q*x^1+r*x^2+s*x^3+t*x^4) (.of_forall fun x k => by rw [uIoc_of_le h] at k; simpa using e x k.1 k.2)]
  repeat rw [intervalIntegral.integral_add (Continuous.intervalIntegrable (by fun_prop) _ _) (Continuous.intervalIntegrable (by fun_prop) _ _)]
  simp only [intervalIntegral.integral_const_mul,integral_pow]; simp; ring
lemma blP {a} (h : 0<a) (x c) : ∫⁻ y,kr x y ∂bl c a=oR (ph a ‖x-c‖) := by
  refine blI h (by fun_prop) (fun s => (max ‖x-c‖ s)⁻¹) (fun s k => ⟨by positivity,newtonL _ _ k⟩) (php h (norm_nonneg _)).ne' ?_
  --> ⊢ 3 / a ^ 3 * ∫ (s : ℝ) in 0..a, s ^ 2 * (max ‖x - c‖ s)⁻¹ = ph a ‖x - c‖
  have p := norm_nonneg (x-c); generalize ‖x-c‖=d at *
  --> d : ℝ;  p : 0 ≤ d  ⊢ 3 / a ^ 3 * ∫ (s : ℝ) in 0..a, s ^ 2 * (max d s)⁻¹ = ph a d
  have A (b) (u : 0≤b) (v : b≤d) := ipoly (f:=fun s => s^2*(max d s)⁻¹) u 0 0 d⁻¹ 0 0 fun x _ k => by rw [max_eq_left (k.trans v)]; /-> b : ℝ;  u : 0 ≤ b;  v : b ≤ d;  x : ℝ;  x✝ : 0 < x;  k : x ≤ b  ⊢ x ^ 2 * d⁻¹ = 0 + 0 * x + d⁻¹ * x ^ 2 + 0 * x ^ 3 + 0 * x ^ 4 -/ ring
  --> A : ∀ (b : ℝ), 0 ≤ b → b ≤ d → ∫ (x : ℝ) in 0..b, x ^ 2 * (max d x)⁻¹ = 0 * (b - 0) + 0 * (b ^ 2 - 0 ^ 2) / 2 + d⁻¹ * (b ^ 3 - 0 ^ 3) / 3 + 0 * (b ^ 4 - 0 ^ 4) / 4 + 0 * (b ^ 5 - 0 ^ 5) / 5
  rcases le_total a d with k|k
  --> k : a ≤ d
  · rw [A a h.le k,ph2 h k]; field_simp; /-> ⊢ ((3 * 0 * ((a - 0) * 2 + (a ^ 2 - 0 ^ 2)) + 2 * (a ^ 3 - 0 ^ 3) / d) * 4 + 3 * 0 * 2 * (a ^ 4 - 0 ^ 4)) * 5 + 3 * 0 * 2 * 4 * (a ^ 5 - 0 ^ 5) = a ^ 3 * 2 * 4 * 5 / d -/ ring
  --> k : d ≤ a
  have B := ipoly (f:=fun s => s^2*(max d s)⁻¹) k 0 1 0 0 0 fun x k _ => by rw [max_eq_right k.le]; field_simp; /-> x : ℝ;  k : d < x;  x✝ : x ≤ a  ⊢ x = 0 + x + x ^ 2 * 0 + x ^ 3 * 0 + x ^ 4 * 0 -/ ring
  --> B : ∫ (x : ℝ) in d..a, x ^ 2 * (max d x)⁻¹ = 0 * (a - d) + 1 * (a ^ 2 - d ^ 2) / 2 + 0 * (a ^ 3 - d ^ 3) / 3 + 0 * (a ^ 4 - d ^ 4) / 4 + 0 * (a ^ 5 - d ^ 5) / 5
  rw [ph1 h k]
  --> ⊢ 3 / a ^ 3 * ∫ (s : ℝ) in 0..a, s ^ 2 * (max d s)⁻¹ = 3 / (2 * a) - d ^ 2 / (2 * a ^ 3)
  rcases p.eq_or_lt with rfl|p
  --> p : 0 ≤ 0
  --> A : ∀ (b : ℝ), 0 ≤ b → b ≤ 0 → ∫ (x : ℝ) in 0..b, x ^ 2 * (max 0 x)⁻¹ = … + 0⁻¹ * (b ^ 3 - 0 ^ 3) / 3 + 0 * (b ^ 4 - 0 ^ 4) / 4 + 0 * (b ^ 5 - 0 ^ 5) / 5
  --> k : 0 ≤ a
  --> B : ∫ (x : ℝ) in 0..a, x ^ 2 * (max 0 x)⁻¹ = 0 * (a - 0) + 1 * (a ^ 2 - 0 ^ 2) / 2 + 0 * (a ^ 3 - 0 ^ 3) / 3 + 0 * (a ^ 4 - 0 ^ 4) / 4 + 0 * (a ^ 5 - 0 ^ 5) / 5
  --> ⊢ 3 / a ^ 3 * ∫ (s : ℝ) in 0..a, s ^ 2 * (max 0 s)⁻¹ = 3 / (2 * a) - 0 ^ 2 / (2 * a ^ 3)
  · rw [B]; field_simp; /-> ⊢ ((3 * (0 * (a - 0) * 2 + (a ^ 2 - 0 ^ 2)) + 0 * 2 * (a ^ 3 - 0 ^ 3)) * 4 + 3 * 0 * 2 * (a ^ 4 - 0 ^ 4)) * 5 + 3 * 0 * 2 * 4 * (a ^ 5 - 0 ^ 5) = 4 * 5 * (3 * a ^ 2 - 0 ^ 2) -/ ring
  --> p : 0 < d
  have c : Continuous fun s => s^2*(max d s)⁻¹ := by fun_prop (disch:=intros; /-> ⊢ max d x✝ ≠ 0 -/ positivity)
  rw [← intervalIntegral.integral_add_adjacent_intervals (c.intervalIntegrable 0 d) (c.intervalIntegrable _ _),B,A d p.le le_rfl]; field_simp; /-> ⊢ ((3 * 0 * d * ((d - 0) * 2 + (d ^ 2 - 0 ^ 2)) + 2 * (d ^ 3 - 0 ^ 3)) * 4 + 3 * 0 * d * 2 * (d ^ 4 - 0 ^ 4)) * 5 + 3 * 0 * d * 2 * 4 * (d ^ 5 - 0 ^ 5) + d * (5 * (4 * (3 * (0 * 2 * (a - d) + (a ^ 2 - d ^ 2)) + 0 * 2 * (a ^ 3 - d ^ 3)) + 3 * 0 * 2 * (a ^ 4 - d ^ 4)) + 3 * 0 * 2 * 4 * (a ^ 5 - d ^ 5)) = d * 4 * 5 * (3 * a ^ 2 - d ^ 2) -/ ring
lemma blbl {a} (h : 0<a) (c) : II (bl c a) (bl c a)=oR (6/5/a) := by
  have := phc h
  --> this : Continuous (ph a)
  simp only [II,blP h]
  --> ⊢ ∫⁻ (x : Space), oR (ph a ‖x - c‖) ∂bl c a = oR (6 / 5 / a)
  refine blI h (by fun_prop) (ph a) (fun s k => ⟨(php h k.le).le,?_⟩) (by positivity) ?_
  --> s : ℝ;  k : 0 < s  ⊢ ∫⁻ (w : Space), oR (ph a ‖c + s • w - c‖) ∂nu = oR (ph a s)
  · rw [lintegral_congr_ae (g:=fun _ => oR (ph a s)) (nu1.mono fun w hw => by simp [nsm k hw])]; /-> ⊢ ∫⁻ (a_1 : Space), oR (ph a s) ∂nu = oR (ph a s) -/ simp
  --> ⊢ 3 / a ^ 3 * ∫ (s : ℝ) in 0..a, s ^ 2 * ph a s = 6 / 5 / a
  rw [ipoly h.le 0 0 (3/(2*a)) 0 (-1/(2*a^3)) fun x _ k => by rw [ph1 h k]; ring]; field_simp; /-> ⊢ 3 * (a ^ 2 * ((a * 0 * ((a - 0) * 2 + (a ^ 2 - 0 ^ 2)) + (a ^ 3 - 0 ^ 3)) * 4 + a * 0 * 2 * (a ^ 4 - 0 ^ 4)) * 5 + -(4 * (a ^ 5 - 0 ^ 5))) = a ^ 5 * 2 * 4 * 6 -/ ring
def Sub1 (m : Measure Space) (c : Space) := ∀ x,∫⁻ y,kr x y ∂m≤kr x c
lemma lek {x c v} (h : 0<‖x-c‖ → v≤‖x-c‖⁻¹) : oR v≤kr x c := by
  unfold kr
  --> ⊢ oR v ≤ (oR ‖x - c‖)⁻¹
  rcases (norm_nonneg (x-c)).eq_or_lt with k|k
  --> k : 0 = ‖x - c‖
  · rw [← k]; /-> ⊢ oR v ≤ (oR 0)⁻¹ -/ simp
  --> k : 0 < ‖x - c‖
  rw [← ENNReal.ofReal_inv_of_pos k]; /-> ⊢ oR v ≤ oR ‖x - c‖⁻¹ -/ exact ENNReal.ofReal_le_ofReal (h k)
lemma blS {a} (h : 0<a) (c) : Sub1 (bl c a) c := fun x => by
  --> ⊢ ∫⁻ (y : Space), kr x y ∂bl c a ≤ kr x c
  rw [blP h]; apply lek; generalize ‖x-c‖=d; intro p
  --> d : ℝ;  p : 0 < d  ⊢ ph a d ≤ d⁻¹
  rcases le_total a d with k|k
  --> k : a ≤ d
  · rw [ph2 h k]
  --> k : d ≤ a
  rw [ph1 h k]; field_simp; /-> ⊢ d * (3 * a ^ 2 - d ^ 2) ≤ 2 * a ^ 3 -/ nlinarith [show 0≤(a-d)^2*(2*a+d) by positivity]
lemma shP {a} (h : 0<a) (x c) : ∫⁻ y,kr x y ∂sh c a=oR (max ‖x-c‖ a)⁻¹ := by
  rw [sh,lintegral_map (by fun_prop) (by fun_prop),newtonL _ _ h]
lemma shS {a} (h : 0<a) (c) : Sub1 (sh c a) c := fun x => by
  --> ⊢ ∫⁻ (y : Space), kr x y ∂sh c a ≤ kr x c
  rw [shP h]; /-> ⊢ oR (max ‖x - c‖ a)⁻¹ ≤ kr x c -/ exact lek fun p => inv_anti₀ p (le_max_left _ _)
lemma IIle {a b c d} [SFinite a] [SFinite b] (h : Sub1 a c) (k : Sub1 b d) (n : c≠d) : II a b≤oR (1/‖c-d‖) := by
  refine (lintegral_mono k).trans ?_
  --> ⊢ ∫⁻ (a : Space), kr a d ∂a ≤ oR (1 / ‖c - d‖)
  simp only [kerc _ d]; refine (h d).trans ?_
  --> ⊢ kr d c ≤ oR (1 / ‖c - d‖)
  rw [kerc,kr,one_div,ENNReal.ofReal_inv_of_pos (norm_sub_pos_iff.2 n)]
lemma shsh {a b} (h : 0<a) (k : 0<b) (c) : II (sh c a) (sh c b)=oR (1/max a b) := by
  simp only [II,shP k]
  --> ⊢ ∫⁻ (x : Space), oR (max ‖x - c‖ b)⁻¹ ∂sh c a = oR (1 / max a b)
  rw [sh,lintegral_map (by fun_prop) (by fun_prop),lintegral_congr_ae (g:=fun _ => oR (1/max a b)) (nu1.mono fun w hw => by simp [nsm h hw])]; /-> ⊢ ∫⁻ (a_1 : Space), oR (1 / max a b) ∂nu = oR (1 / max a b) -/ simp
def UU (a b : ℝ) (x : Space) := S fun w => ph a ‖x-b•w‖
lemma UUp {a} (h : 0<a) (b x) : 0≤UU a b x := integral_nonneg fun _ => (php h (norm_nonneg _)).le
lemma blsh {a} (h : 0<a) (b x c) : II (bl x a) (sh c b)=oR (UU a b (x-c)) := by
  have := phc h
  --> this : Continuous (ph a)
  rw [IIc]; simp only [II,blP h]
  --> ⊢ ∫⁻ (x_1 : Space), oR (ph a ‖x_1 - x‖) ∂sh c b = oR (UU a b (x - c))
  rw [sh,lintegral_map (by fun_prop) (by fun_prop),UU,S,ofReal_integral_eq_lintegral_ofReal (nui (by fun_prop)) (.of_forall fun _ => (php h (norm_nonneg _)).le)]
  --> ⊢ ∫⁻ (a_1 : Space), oR (ph a ‖c + b • a_1 - x‖) ∂nu = ∫⁻ (x_1 : Space), oR (ph a ‖x - c - b • x_1‖) ∂nu
  simp only [sub_sub,norm_sub_rev x]
lemma UUfar {a b x} (h : 0<a) (k : 0<b) (l : a+b≤‖x‖) : UU a b x=‖x‖⁻¹ := by
  rw [← max_eq_left (show b≤‖x‖ by linarith),← newton x k]
  --> ⊢ UU a b x = S fun w => ‖x - b • w‖⁻¹
  exact Sc fun w hw => ph2 h (by linarith [norm_sub_norm_le x (b•w),nsm k hw])
def FF (a t : ℝ) := 3*(min t a)^2/(4*a)-(min t a)^4/(8*a^3)+t-min t a
def QQ (a b r : ℝ) := (FF a (r+b)-FF a |r-b|)/(2*b)
lemma FFi {a t} (h : 0<a) (p : 0≤t) : ∫ x in 0..t,x*ph a |x|=FF a t := by
  have A (b) (u : 0≤b) (v : b≤a) := ipoly (f:=fun s => s*ph a |s|) u 0 (3/(2*a)) 0 (-1/(2*a^3)) 0 fun x p k => by rw [abs_of_pos p,ph1 h (k.trans v)]; /-> b : ℝ;  u : 0 ≤ b;  v : b ≤ a;  x : ℝ;  p : 0 < x;  k : x ≤ b  ⊢ x * (3 / (2 * a) - x ^ 2 / (2 * a ^ 3)) = 0 + 3 / (2 * a) * x + 0 * x ^ 2 + -1 / (2 * a ^ 3) * x ^ 3 + 0 * x ^ 4 -/ ring
  --> A : ∀ (b : ℝ), 0 ≤ b → b ≤ a → ∫ (x : ℝ) in 0..b, x * ph a |x| = 0 * (b - 0) + 3 / (2 * a) * (b ^ 2 - 0 ^ 2) / 2 + 0 * (b ^ 3 - 0 ^ 3) / 3 + -1 / (2 * a ^ 3) * (b ^ 4 - 0 ^ 4) / 4 + 0 * (b ^ 5 - 0 ^ 5) / 5
  have c : Continuous fun s => s*ph a |s| := by have := phc h; /-> this : Continuous (ph a) -/ fun_prop
  rcases le_total t a with k|k
  --> k : t ≤ a
  · rw [A t p k,FF,min_eq_left k]; /-> ⊢ 0 * (t - 0) + 3 / (2 * a) * (t ^ 2 - 0 ^ 2) / 2 + 0 * (t ^ 3 - 0 ^ 3) / 3 + -1 / (2 * a ^ 3) * (t ^ 4 - 0 ^ 4) / 4 + 0 * (t ^ 5 - 0 ^ 5) / 5 = 3 * t ^ 2 / (4 * a) - t ^ 4 / (8 * a ^ 3) + t - t -/ ring
  --> k : a ≤ t
  rw [← intervalIntegral.integral_add_adjacent_intervals (c.intervalIntegrable 0 a) (c.intervalIntegrable _ _),A a h.le le_rfl,ipoly k 1 0 0 0 0 fun x p _ => by rw [abs_of_pos (h.trans p),ph2 h p.le]; simp [(h.trans p).ne'],FF,min_eq_right k]; /-> ⊢ 0 * (a - 0) + 3 / (2 * a) * (a ^ 2 - 0 ^ 2) / 2 + 0 * (a ^ 3 - 0 ^ 3) / 3 + -1 / (2 * a ^ 3) * (a ^ 4 - 0 ^ 4) / 4 + 0 * (a ^ 5 - 0 ^ 5) / 5 + (1 * (t - a) + 0 * (t ^ 2 - a ^ 2) / 2 + 0 * (t ^ 3 - a ^ 3) / 3 + 0 * (t ^ 4 - a ^ 4) / 4 + 0 * (t ^ 5 - a ^ 5) / 5) = 3 * a ^ 2 / (4 * a) - a ^ 4 / (8 * a ^ 3) + t - a -/ ring
lemma FFi2 {a} (h : 0<a) (s t) : ∫ x in s..t,x*ph a |x|=FF a |t|-FF a |s| := by
  have c : Continuous fun s => s*ph a |s| := by have := phc h; fun_prop
  have k (t) : ∫ x in 0..t,x*ph a |x|=FF a |t| := by
    rw [← FFi h (abs_nonneg t)]
    --> ⊢ ∫ (x : ℝ) in 0..t, x * ph a |x| = ∫ (x : ℝ) in 0..|t|, x * ph a |x|
    rcases abs_choice t with e|e <;> rw [e]
    --> e : |t| = -t  ⊢ ∫ (x : ℝ) in 0..t, x * ph a |x| = ∫ (x : ℝ) in 0..-t, x * ph a |x|
    have := intervalIntegral.integral_comp_neg (a:=0) (b:=t) fun x => x*ph a |x|
    --> this : ∫ (x : ℝ) in 0..t, -x * ph a |(-x)| = ∫ (x : ℝ) in -t..-0, x * ph a |x|
    simpa [intervalIntegral.integral_symm 0 (-t)] using this
  rw [← k,← k,intervalIntegral.integral_interval_sub_left (c.intervalIntegrable _ _) (c.intervalIntegrable _ _)]
lemma UUge {a b r x} (h : 0<a) (k : 0<b) (p : 0≤r) (l : r≤‖x‖) (n : x≠0) : QQ a b r≤‖x‖*UU a b x := by
  obtain ⟨s,e,hs,he,rfl⟩ := dec x n
  --> s : ℝ;  e : Space;  hs : 0 < s;  he : ‖e‖ = 1;  l : r ≤ ‖s • e‖;  n : s • e ≠ 0
  --> ⊢ QQ a b r ≤ ‖s • e‖ * UU a b (s • e)
  rw [nsm hs he] at *
  --> l : r ≤ s  ⊢ QQ a b r ≤ s * UU a b (s • e)
  have cp := phc h
  --> cp : Continuous (ph a)
  have c : Continuous fun s => s*ph a |s| := by fun_prop
  have m : Monotone fun s => s*ph a |s| := by
    refine monotone_of_odd_of_monotoneOn_nonneg (by simp) ?_
    --> ⊢ MonotoneOn (fun s => s * ph a |s|) (Ici 0)
    have e (s) (p : 0≤ s) : s*ph a |s|=(3*a^2*min s a-(min s a)^3)/(2*a^3) := by
      rw [abs_of_nonneg p]
      --> ⊢ s * ph a s = (3 * a ^ 2 * min s a - min s a ^ 3) / (2 * a ^ 3)
      rcases le_total s a with k|k
      --> k : s ≤ a
      · rw [ph1 h k,min_eq_left k]; /-> ⊢ s * (3 / (2 * a) - s ^ 2 / (2 * a ^ 3)) = (3 * a ^ 2 * s - s ^ 3) / (2 * a ^ 3) -/ field_simp
      --> k : a ≤ s
      · have := h.trans_le k; rw [ph2 h k,min_eq_right k]; field_simp; /-> this : 0 < s  ⊢ 2 = 3 - 1 -/ ring
    intro u hu v hv l; dsimp only; rw [e u hu,e v hv]; apply div_le_div_of_nonneg_right _ (by positivity)
    --> u : ℝ;  hu : u ∈ Ici 0;  v : ℝ;  hv : v ∈ Ici 0;  l : u ≤ v
    --> ⊢ 3 * a ^ 2 * min u a - min u a ^ 3 ≤ 3 * a ^ 2 * min v a - min v a ^ 3
    have a1 := le_min hu h.le; have a2 := min_le_min_right a l; have a3 := min_le_right v a
    --> a1 : 0 ≤ min u a;  a2 : min u a ≤ min v a;  a3 : min v a ≤ a
    generalize min u a=U at *; generalize min v a=V at *
    --> U : ℝ;  a1 : 0 ≤ U;  V : ℝ;  a3 : V ≤ a;  a2 : U ≤ V  ⊢ 3 * a ^ 2 * U - U ^ 3 ≤ 3 * a ^ 2 * V - V ^ 3
    nlinarith [mul_nonneg (sub_nonneg.2 a2) (show 0≤3*a^2-U^2-U*V-V^2 by nlinarith)]
  have u : UU a b (s•e)=(∫ t in |s-b|..s+b,t*ph a |t|)/(2*s*b) := by
    rw [← shell hs k he c]
    --> ⊢ UU a b (s • e) = S fun w => ‖s • e - b • w‖ * ph a |‖s • e - b • w‖| / ‖s • e - b • w‖
    have := ae_lt_top (μ:=nu) (f:=fun w => kr (s•e) (0+b•w)) (by fun_prop) (by rw [newtonL _ _ k]; /-> ⊢ oR (max ‖s • e - 0‖ b)⁻¹ ≠ ⊤ -/ simp)
    --> this : ∀ᵐ (x : Space) ∂nu, kr (s • e) (0 + b • x) < ⊤
    refine integral_congr_ae (this.mono fun w hw => ?_)
    --> w : Space;  hw : kr (s • e) (0 + b • w) < ⊤
    --> ⊢ (fun w => ph a ‖s • e - b • w‖) w = (fun w => ‖s • e - b • w‖ * ph a |‖s • e - b • w‖| / ‖s • e - b • w‖) w
    have : ‖s•e-b•w‖≠0 := fun z => by rw [kr,zero_add,z] at hw; /-> hw : (oR 0)⁻¹ < ⊤;  z : ‖s • e - b • w‖ = 0  ⊢ False -/ simp at hw
    simp only [abs_norm]; /-> ⊢ ph a ‖s • e - b • w‖ = ‖s • e - b • w‖ * ph a ‖s • e - b • w‖ / ‖s • e - b • w‖ -/ field_simp
  have j : ∫ t in -b..b,(r+t)*ph a |r+t|≤∫ t in -b..b,(s+t)*ph a |s+t| := intervalIntegral.integral_mono_on (by linarith) (Continuous.intervalIntegrable (by fun_prop) _ _) (Continuous.intervalIntegrable (by fun_prop) _ _) fun t _ => m (by linarith)
  simp only [intervalIntegral.integral_comp_add_left (fun s => s*ph a |s|),FFi2 h,← sub_eq_add_neg] at j
  --> j : FF a |r + b| - FF a |r - b| ≤ FF a |s + b| - FF a |s - b|
  rw [abs_of_pos (show 0<r+b by linarith)] at j
  --> j : FF a (r + b) - FF a |r - b| ≤ FF a |s + b| - FF a |s - b|
  rw [u,FFi2 h,abs_abs,QQ]; field_simp; /-> ⊢ FF a (r + b) - FF a |r - b| ≤ FF a |s + b| - FF a |s - b| -/ linarith
lemma onsG {ι κ} [Fintype ι] [Fintype κ] (a : ι → Measure Space) (b : κ → Measure Space) [∀ i,SFinite (a i)] [∀ i,SFinite (b i)] (c : κ → ℝ) (A : ι → ι → ℝ) (B : κ → κ → ℝ) (U : ι → κ → ℝ) (hc : ∀ i,0≤c i)
    (hA : ∀ i j,0≤A i j) (hB : ∀ i j,0≤B i j) (hU : ∀ i j,0≤U i j)
    (p : ∀ i j,II (a i) (a j)≤oR (A i j)) (q : ∀ i j,II (b i) (b j)≤oR (B i j)) (r : ∀ i j,II (a i) (b j)=oR (U i j)) :
    2*∑ i,∑ j,c j*U i j≤∑ i,∑ j,A i j+∑ i,c i*∑ j,c j*B i j := by
  have h := IIpsd (Measure.sum a) (Measure.sum fun j => oR (c j)•b j)
  --> h : 2 * II (Measure.sum a) (Measure.sum fun j => oR (c j) • b j) ≤ II (Measure.sum a) (Measure.sum a) + II (Measure.sum fun j => oR (c j) • b j) (Measure.sum fun j => oR (c j) • b j)
  have e (m) : II (Measure.sum a) m=∑ i,II (a i) m := by simp only [II,lintegral_sum_measure,tsum_fintype]
  have f (m) : II (Measure.sum fun j => oR (c j)•b j) m=∑ i,oR (c i)*II (b i) m := by simp only [II,lintegral_sum_measure,tsum_fintype,lintegral_smul_measure,smul_eq_mul]
  rw [e,e,f] at h
  --> h : 2 * ∑ i, II (a i) … ≤ ∑ i, II (a i) (Measure.sum a) + ∑ i, oR (c i) * II (b i) …
  simp only [IIc _ (Measure.sum _),e,f,IIc (b _) (a _),r] at h
  --> h : 2 * ∑ x, ∑ x_1, oR (c x_1) * oR (U x x_1) ≤ ∑ x, ∑ i, II (a i) (a x) + ∑ x, oR (c x) * ∑ i, oR (c i) * II (b i) (b x)
  have k : 2*∑ i,∑ j,oR (c j)*oR (U i j)≤∑ i,∑ j,oR (A i j)+∑ i,oR (c i)*∑ j,oR (c j)*oR (B i j) := by
    refine h.trans ?_; gcongr <;> rw [IIc]; apply p; /-> x : κ;  a✝¹ : x ∈ Finset.univ;  i : κ;  a✝ : i ∈ Finset.univ  ⊢ II (b x) (b i) ≤ oR (B x i) -/ apply q
  simp only [ENNReal.ofReal] at k
  --> k : 2 * ∑ i, ∑ j, ↑(c j).toNNReal * ↑(U i j).toNNReal ≤ ∑ i, ∑ j, ↑(A i j).toNNReal + ∑ i, ↑(c i).toNNReal * ∑ j, ↑(c j).toNNReal * ↑(B i j).toNNReal
  norm_cast at k
  --> k : 2 * ∑ i, ∑ i_1, (c i_1).toNNReal * (U i i_1).toNNReal ≤ ∑ i, ∑ i_1, (A i i_1).toNNReal + ∑ i, (c i).toNNReal * ∑ i_1, (c i_1).toNNReal * (B i i_1).toNNReal
  rw [← NNReal.coe_le_coe] at k
  --> k : ↑(2 * …) ≤ ↑(∑ i, ∑ i_1, (A i i_1).toNNReal + …)
  simpa [hc,hA,hB,hU] using k
end
noncomputable section
open MeasureTheory Set Real Filter Topology
abbrev Cf (n : ℕ) := Fin n → Space
lemma insP {n} (i : Fin (n+1)) : MeasurePreserving (fun p : Space × Cf n => (i.insertNth p.1 p.2 : Cf (n+1))) (volume.prod volume) volume := (volume_preserving_piFinSuccAbove (fun _ => Space) i).symm
lemma insE {n} (i : Fin (n+1)) : MeasurableEmbedding (fun p : Space × Cf n => (i.insertNth p.1 p.2 : Cf (n+1))) := (MeasurableEquiv.piFinSuccAbove (fun _ => Space) i).symm.measurableEmbedding
lemma insI {n} (i : Fin (n+1)) {f : Cf (n+1) → ℝ} : Integrable (fun p : Space × Cf n => f (i.insertNth p.1 p.2)) (volume.prod volume) ↔ Integrable f := (insP i).integrable_comp_emb (insE i)
lemma ins1 {n} (i : Fin (n+1)) {f : Cf (n+1) → ℝ} (h : Integrable f) : ∫ x,f x=∫ y,∫ x:Cf n,f (i.insertNth y x) := by
  rw [← (insP i).integral_comp (insE i),integral_prod _ ((insI i).2 h)]
lemma ins2 {n} (i : Fin (n+1)) {f : Cf (n+1) → ℝ} (h : Integrable f) : ∫ x,f x=∫ x:Cf n,∫ y,f (i.insertNth y x) := by
  rw [← (insP i).integral_comp (insE i),integral_prod_symm _ ((insI i).2 h)]
lemma invB (R : ℝ) : Integrable fun x:Space => if ‖x‖≤R then ‖x‖⁻¹ else 0 := by
  rw [integrable_fun_norm_addHaar volume (f:=fun r => if r≤R then r⁻¹ else 0)]
  --> ⊢ IntegrableOn (fun y => y ^ (Module.finrank ℝ Space - 1) • if y ≤ R then y⁻¹ else 0) (Ioi 0) volume
  refine ((continuous_id.integrableOn_Icc (a:=0) (b:=R)).integrable_indicator measurableSet_Icc).integrableOn.congr_fun (fun r (h : 0<r) => ?_) measurableSet_Ioi
  --> r : ℝ;  h : 0 < r
  --> ⊢ (Icc 0 R).indicator id r = r ^ (Module.finrank ℝ Space - 1) • if r ≤ R then r⁻¹ else 0
  simp [indicator,h.le,sq]
lemma int1 {f : Space → ℝ} (m : Measurable f) {C R : ℝ} (b : ∀ x,‖f x‖≤C) (z : ∀ x,R<‖x‖ → f x=0) (c : Space) : Integrable fun x => f x/‖x-c‖ := by
  have p := (norm_nonneg _).trans (b 0)
  --> p : 0 ≤ C
  refine (((invB (R+‖c‖)).comp_sub_right c).const_mul C).mono' (Measurable.aestronglyMeasurable (by fun_prop)) (.of_forall fun x => ?_)
  --> x : Space  ⊢ ‖f x / ‖x - c‖‖ ≤ C * if ‖x - c‖ ≤ R + ‖c‖ then ‖x - c‖⁻¹ else 0
  by_cases h : R<‖x‖
  --> h : R < ‖x‖
  · rw [z x h,zero_div,norm_zero]; /-> ⊢ 0 ≤ C * if ‖x - c‖ ≤ R + ‖c‖ then ‖x - c‖⁻¹ else 0 -/ positivity
  --> h : ¬R < ‖x‖
  rw [if_pos (by linarith [norm_sub_le x c]),norm_div,norm_norm,div_eq_mul_inv]; gcongr; /-> ⊢ ‖f x‖ ≤ C -/ exact b x
lemma csb {E} [NormedAddCommGroup E] {f : E → ℝ} (h : HasCompactSupport f) : ∃ R,∀ x,R<‖x‖ → f x=0 := by
  obtain ⟨R,_,k⟩ := h.exists_pos_le_norm; exact ⟨R,fun x h => k x h.le⟩
lemma bcs {E} [NormedAddCommGroup E] [ProperSpace E] {f : E → ℝ} (R) (h : ∀ x,R<‖x‖ → f x=0) : HasCompactSupport f := .intro (isCompact_closedBall 0 R) (by simpa using h)
lemma int1c {f : Space → ℝ} (m : Continuous f) (h : HasCompactSupport f) (c : Space) : Integrable fun x => f x/‖x-c‖ := by
  obtain ⟨R,z⟩ := csb h; obtain ⟨C,b⟩ := h.exists_bound_of_continuous m
  exact int1 m.measurable b z c
set_option maxHeartbeats 2000000 in
lemma intN {n} (i : Fin (n+1)) {f : Cf (n+1) → ℝ} (m : Continuous f) (h : HasCompactSupport f) {c : Cf n → Space} (hc : Continuous c) : Integrable fun x => f x/‖x i-c (fun k => x (i.succAbove k))‖ := by
  obtain ⟨C,b⟩ := h.exists_bound_of_continuous m
  --> C : ℝ;  b : ∀ (x : Cf (n + 1)), ‖f x‖ ≤ C
  have p := (norm_nonneg _).trans (b 0)
  --> p : 0 ≤ C
  obtain ⟨R,r⟩ := IsCompact.exists_bound_of_continuousOn h (f:=fun x : Cf (n+1) => x i-c (fun k => x (i.succAbove k))) (by fun_prop)
  --> R : ℝ;  r : ∀ x ∈ tsupport f, ‖x i - c fun k => x (i.succAbove k)‖ ≤ R
  obtain ⟨T,t⟩ := IsCompact.exists_bound_of_continuousOn h (f:=fun (x : Cf (n+1)) k => x (i.succAbove k)) (Continuous.continuousOn (by fun_prop))
  --> T : ℝ;  t : ∀ x ∈ tsupport f, ‖fun k => x (i.succAbove k)‖ ≤ T
  have g : Integrable ((Metric.closedBall (0:Cf n) T).indicator fun _ => C) := (integrableOn_const measure_closedBall_lt_top.ne).integrable_indicator measurableSet_closedBall
  --> g : Integrable ((Metric.closedBall 0 T).indicator fun x => C) volume
  have s := (MeasurePreserving.id (volume : Measure (Cf n))).skew_product (g:=fun x (y:Space) => y-c x) (by fun_prop) (.of_forall fun x => map_sub_right_eq_self volume (c x))
  --> s : MeasurePreserving (fun p => (id p.1, p.2 - c p.1)) (volume.prod volume) (volume.prod volume)
  have := (insE i).measurable
  --> this : Measurable fun p => i.insertNth p.1 p.2
  refine (insI i).1 ((s.integrable_comp_of_integrable (g.mul_prod (invB R))).swap.mono' (Measurable.aestronglyMeasurable (by simp; exact (m.measurable.comp this).div (by fun_prop))) (.of_forall fun ⟨y,x⟩ => ?_))
  --> x✝ : Space × Cf n;  y : Space;  x : Cf n
  --> ⊢ ‖f (i.insertNth (y, x).1 (y, x).2) / ‖i.insertNth (y, x).1 (y, x).2 i - c fun k => i.insertNth (y, x).1 (y, x).2 (i.succAbove k)‖‖ ≤ (((fun z => (Metric.closedBall 0 T).indicator (fun x => C) z.1 * if ‖z.2‖ ≤ R then ‖z.2‖⁻¹ else 0) ∘ fun p => (id p.1, p.2 - c p.1)) ∘ Prod.swap) (y, x)
  by_cases z : f (i.insertNth y x)=0
  --> z : f (i.insertNth y x) = 0
  · simp only [z,zero_div,norm_zero,Function.comp,indicator]; /-> ⊢ 0 ≤ (if id (y, x).swap.1 ∈ Metric.closedBall 0 T then C else 0) * if ‖(y, x).swap.2 - c (y, x).swap.1‖ ≤ R then ‖(y, x).swap.2 - c (y, x).swap.1‖⁻¹ else 0 -/ positivity
  --> z : ¬f (i.insertNth y x) = 0
  have r := r _ (subset_tsupport _ z); have t := t _ (subset_tsupport _ z)
  --> r : ‖i.insertNth y x i - c fun k => i.insertNth y x (i.succAbove k)‖ ≤ R
  --> t : ‖fun k => i.insertNth y x (i.succAbove k)‖ ≤ T
  simp at r t; simp [r,t,div_eq_mul_inv]; gcongr; /-> r : ‖y - c fun k => x k‖ ≤ R;  t : ‖fun k => x k‖ ≤ T  ⊢ |f (i.insertNth y x)| ≤ C -/ exact b _
lemma intNa {n} {f : Cf (n+1) → ℝ} (m : Continuous f) (h : HasCompactSupport f) (i c) : Integrable fun x => f x/‖x i-c‖ := by
  have := intN i m h (c:=fun _ => c) continuous_const
  --> this : Integrable (fun x => f x / ‖x i - c‖) volume
  exact this
lemma intNe {n} {f : Cf (n+1) → ℝ} (m : Continuous f) (h : HasCompactSupport f) (i j) : Integrable fun x => f x/‖x i-x j‖ := by
  by_cases e : j=i
  --> e : j = i
  · simp [e]
  --> e : ¬j = i
  obtain ⟨k,rfl⟩ := Fin.exists_succAbove_eq e
  --> k : Fin n;  e : ¬i.succAbove k = i  ⊢ Integrable (fun x => f x / ‖x i - x (i.succAbove k)‖) volume
  have := intN i m h (c:=fun x => x k) (continuous_apply k)
  --> this : Integrable (fun x => f x / ‖x i - (fun k => x (i.succAbove k)) k‖) volume
  exact this
lemma aeN {n} (i : Fin (n+1)) {c : Cf n → Space} (hc : Continuous c) : ∀ᵐ x:Cf (n+1),x i≠c (fun k => x (i.succAbove k)) := by
  rw [← (insP i).map_eq,(insE i).ae_map_iff,ae_iff]
  --> ⊢ (volume.prod volume) {a | ¬i.insertNth a.1 a.2 i ≠ c fun k => i.insertNth a.1 a.2 (i.succAbove k)} = 0
  simp
  --> ⊢ (volume.prod volume) {a | a.1 = c fun k => a.2 k} = 0
  rw [Measure.prod_apply_symm (measurableSet_eq_fun (by fun_prop) (by fun_prop))]; /-> ⊢ ∫⁻ (y : Cf n), volume ((fun x => (x, y)) ⁻¹' {x | x.1 = c fun k => x.2 k}) = 0 -/ simp
lemma permP {n} (s : Equiv.Perm (Fin n)) : MeasurePreserving (fun x:Cf n => x∘s) ∧ MeasurableEmbedding (fun x:Cf n => x∘s) :=
  ⟨(volume_measurePreserving_piCongrLeft (fun _ => Space) s).symm,(MeasurableEquiv.piCongrLeft (fun _ => Space) s).symm.measurableEmbedding⟩
lemma permI {n} (s : Equiv.Perm (Fin n)) (f : Cf n → ℝ) : ∫ x:Cf n,f (x∘s)=∫ x,f x := (permP s).1.integral_comp (permP s).2 f
def occ {n} (w : Space → ℝ) (ψ : Cf (n+1) → ℝ) (i : Fin (n+1)) (x : Cf n) := (∫ y,w y*ψ (i.insertNth y x))^2
lemma pauli {n} {w : Space → ℝ} {ψ : Cf (n+1) → ℝ} (hw : MemLp w 2) (h : MemLp ψ 2) (N : ∫ x,ψ x^2=1) :
    (∀ i,Integrable (occ w ψ i)) ∧ ∀ s : Finset (Fin (n+1)),(∀ i∈s,∀ j∈s,i≠j → ∀ x,ψ (x∘Equiv.swap i j)= -ψ x) → ∑ i∈s,∫ x,occ w ψ i x≤∫ y,w y^2 := by
  let F (x : Cf (n+2)) := w (x 0)*ψ (fun k => x k.succ)
  have f : MemLp F 2 := by
    refine (memLp_two_iff_integrable_sq ?_).2 ((insI 0).1 ?_)
    --> ⊢ AEStronglyMeasurable F volume
    · rw [← (insP 0).aestronglyMeasurable_comp_iff (insE 0)]
      --> ⊢ AEStronglyMeasurable (F ∘ fun p => Fin.insertNth 0 p.1 p.2) (volume.prod volume)
      simpa [F,Function.comp_def,Pi.mul_def] using hw.1.comp_fst.mul h.1.comp_snd
    --> ⊢ Integrable (fun p => F (Fin.insertNth 0 p.1 p.2) ^ 2) (volume.prod volume)
    · simpa [F,mul_pow] using hw.integrable_sq.mul_prod h.integrable_sq
  let G (i : Fin (n+1)) (x : Cf (n+2)) := F (x∘Equiv.swap 0 i.succ)
  have g (i) : MemLp (G i) 2 := f.comp_measurePreserving (permP _).1
  have fg (i) : Integrable fun x => F x*G i x := f.integrable_mul (g i)
  have gg (i j) : Integrable fun x => G i x*G j x := (g i).integrable_mul (g j)
  have ff : ∫ x,F x^2=∫ y,w y^2 := by rw [ins1 0 f.integrable_sq]; /-> ⊢ ∫ (y : Space) (x : Cf (n + 1)), F (Fin.insertNth 0 y x) ^ 2 = ∫ (y : Space), w y ^ 2 -/ simp [F,mul_pow,integral_const_mul,N]
  have a (i) : Integrable (occ w ψ i) ∧ ∫ x,F x*G i x=∫ x,occ w ψ i x := by
    have i1 := ((insI 0).2 (fg i)).integral_prod_right
    --> i1 : Integrable (fun y => ∫ (x : Space), F (Fin.insertNth 0 (x, y).1 (x, y).2) * G i (Fin.insertNth 0 (x, y).1 (x, y).2)) volume
    have i2 := ((insI i).2 i1).integral_prod_right
    --> i2 : Integrable (fun y => ∫ (x : Space) (x_1 : Space), F (Fin.insertNth 0 (x_1, i.insertNth (x, y).1 (x, y).2).1 (x_1, i.insertNth (x, y).1 (x, y).2).2) * G i (Fin.insertNth 0 (x_1, i.insertNth (x, y).1 (x, y).2).1 (x_1, i.insertNth (x, y).1 (x, y).2).2)) volume
    dsimp only at i1 i2
    --> i1 : Integrable (fun y => ∫ (x : Space), F (Fin.insertNth 0 x y) * G i (Fin.insertNth 0 x y)) volume
    --> i2 : Integrable (fun y => ∫ (x : Space) (x_1 : Space), F (Fin.insertNth 0 x_1 (i.insertNth x y)) * G i (Fin.insertNth 0 x_1 (i.insertNth x y))) volume
    rw [ins2 0 (fg i),ins2 i i1]
    --> ⊢ Integrable (occ w ψ i) volume ∧ ∫ (x : Cf n) (y : Space) (x_1 : Space), F (Fin.insertNth 0 x_1 (i.insertNth y x)) * G i (Fin.insertNth 0 x_1 (i.insertNth y x)) = ∫ (x : Cf n), occ w ψ i x
    have e (x y z) : F (Fin.insertNth 0 z (i.insertNth y x))*G i (Fin.insertNth 0 z (i.insertNth y x))=(w y*ψ (i.insertNth y x))*(w z*ψ (i.insertNth z x)) := by
      have : (fun k : Fin (n+1) => (Fin.cons z (i.insertNth y x) : Cf (n+2)) (Equiv.swap 0 i.succ k.succ))=i.insertNth z x := by
        apply funext; rw [Fin.forall_iff_succAbove i]; /-> ⊢ Fin.cons z (i.insertNth y x) ((Equiv.swap 0 i.succ) i.succ) = i.insertNth z x i ∧ ∀ (i_1 : Fin n), Fin.cons z (i.insertNth y x) ((Equiv.swap 0 i.succ) (i.succAbove i_1).succ) = i.insertNth z x (i.succAbove i_1) -/ simp [Equiv.swap_apply_def]
      simp [G,F,this]; /-> ⊢ (w z * ψ fun k => i.insertNth y x k) * (w y * ψ (i.insertNth z x)) = … -/ ring
    simp only [e,integral_const_mul,integral_mul_const,← sq] at i2 ⊢
    --> i2 : Integrable (fun y => (∫ (a : Space), w a * ψ (i.insertNth a y)) ^ 2) volume
    --> ⊢ Integrable (occ w ψ i) volume ∧ ∫ (x : Cf n), (∫ (a : Space), w a * ψ (i.insertNth a x)) ^ 2 = ∫ (x : Cf n), occ w ψ i x
    exact ⟨i2,rfl⟩
  refine ⟨fun i => (a i).1,fun s P => ?_⟩
  --> s : Finset (Fin (n + 1))
  --> P : ∀ i ∈ s, ∀ j ∈ s, i ≠ j → ∀ (x : Fin (n + 1) → Space), ψ (x ∘ ⇑(Equiv.swap i j)) = -ψ x
  have b (i) (hi : i∈s) (j) (hj : j∈s) (ne : i≠j) : ∫ x,G i x*G j x= -∫ x,occ w ψ j x := by
    rw [← (a j).2,← integral_neg,← permI (Equiv.swap 0 i.succ)]
    --> ⊢ ∫ (x : Cf (n + 1 + 1)), G i (x ∘ ⇑(Equiv.swap 0 i.succ)) * G j (x ∘ ⇑(Equiv.swap 0 i.succ)) = ∫ (a : Cf (n + 2)), -(F a * G j a)
    congr 1; ext x; rw [← mul_neg]; congr 1
    --> x : Cf (n + 1 + 1)  ⊢ G i (x ∘ ⇑(Equiv.swap 0 i.succ)) = F x
    · simp [G,Function.comp_def]
    --> x : Cf (n + 1 + 1)  ⊢ G j (x ∘ ⇑(Equiv.swap 0 i.succ)) = -G j x
    simp only [G,F]; rw [← mul_neg,← P i hi j hj ne]; congr 2
    --> ⊢ ((x ∘ ⇑(Equiv.swap 0 i.succ)) ∘ ⇑(Equiv.swap 0 j.succ)) 0 = (x ∘ ⇑(Equiv.swap 0 j.succ)) 0
    · simp [Equiv.swap_apply_def,ne.symm]
    --> ⊢ (fun k => ((x ∘ ⇑(Equiv.swap 0 i.succ)) ∘ ⇑(Equiv.swap 0 j.succ)) k.succ) = (fun k => (x ∘ ⇑(Equiv.swap 0 j.succ)) k.succ) ∘ ⇑(Equiv.swap i j)
    · funext k; /-> k : Fin (n + 1)  ⊢ … = (… ∘ ⇑(Equiv.swap i j)) k -/ by_cases p : k=i <;> by_cases q : k=j <;> simp [Equiv.swap_apply_def,p,q,ne,ne.symm]
  have c (i) : ∫ x,G i x*G i x=∫ y,w y^2 := by simp only [← sq]; rw [← ff]; /-> ⊢ ∫ (x : Cf (n + 2)), G i x ^ 2 = ∫ (x : Cf (n + 2)), F x ^ 2 -/ exact permI _ (F ·^2)
  have d (j) (hj : j∈s) : ∑ i∈s,∫ x,G i x*G j x=(∫ y,w y^2)-(s.card-1)*∫ x,occ w ψ j x := by
    rw [← Finset.add_sum_erase _ _ hj,c,Finset.sum_congr rfl fun i hi => b i (Finset.mem_of_mem_erase hi) j hj (Finset.ne_of_mem_erase hi),Finset.sum_erase_eq_sub hj]; simp; /-> ⊢ (∫ (y : Space), w y ^ 2) + (-(↑s.card * ∫ (x : Cf n), occ w ψ j x) + ∫ (x : Cf n), occ w ψ j x) = … -/ ring
  have i1 (j) := integrable_finset_sum s fun i _ => gg i j
  --> i1 : ∀ (j : Fin (n + 1)), Integrable (fun a => ∑ i ∈ s, G i a * G j a) volume
  have i2 := integrable_finset_sum s fun j _ => i1 j
  --> i2 : Integrable (fun a => ∑ i ∈ s, ∑ i_1 ∈ s, G i_1 a * G i a) volume
  have k := integral_mono ((integrable_finset_sum s fun i _ => fg i).const_mul 2) (f.integrable_sq.add i2) fun x => by
    --> x : Cf (n + 2)
    --> ⊢ 2 * ∑ i ∈ s, F x * G i x ≤ ((fun x => F x ^ 2) + fun a => ∑ i ∈ s, ∑ i_1 ∈ s, G i_1 a * G i a) x
    simp only [Pi.add_apply,← Finset.sum_mul,← Finset.mul_sum]; /-> ⊢ 2 * (F x * ∑ i ∈ s, G i x) ≤ F x ^ 2 + (∑ i ∈ s, G i x) * ∑ i ∈ s, G i x -/ nlinarith [sq_nonneg (F x-∑ i∈s,G i x)]
  --> k : ∫ (x : Cf (n + 2)), 2 * ∑ i ∈ s, F x * G i x ≤ ∫ (x : Cf (n + 2)), ((fun x => F x ^ 2) + fun a => ∑ i ∈ s, ∑ i_1 ∈ s, G i_1 a * G i a) x
  rw [integral_add' f.integrable_sq i2,integral_const_mul,integral_finset_sum _ fun i _ => fg i,integral_finset_sum _ fun i _ => i1 i,ff] at k
  --> k : 2 * ∑ i ∈ s, ∫ (a : Cf (n + 2)), F a * G i a ≤ (∫ (y : Space), w y ^ 2) + ∑ i ∈ s, ∫ (a : Cf (n + 2)), ∑ i_1 ∈ s, G i_1 a * G i a
  simp only [integral_finset_sum _ fun i _ => gg i _,(a _).2] at k
  --> k : 2 * ∑ x ∈ s, ∫ (x_1 : Cf n), occ w ψ x x_1 ≤ (∫ (y : Space), w y ^ 2) + ∑ x ∈ s, ∑ i ∈ s, ∫ (a : Cf (n + 2)), G i a * G x a
  rw [Finset.sum_congr rfl d,Finset.sum_sub_distrib,← Finset.mul_sum] at k
  --> k : … ≤ (∫ (y : Space), w y ^ 2) + ((∑ x ∈ s, ∫ (y : Space), w y ^ 2) - (↑s.card - 1) * ∑ i ∈ s, ∫ (x : Cf n), occ w ψ i x)
  simp only [Finset.sum_const,nsmul_eq_mul] at k
  --> k : … ≤ (∫ (y : Space), w y ^ 2) + ((↑s.card * ∫ (y : Space), w y ^ 2) - (↑s.card - 1) * ∑ x ∈ s, ∫ (x_1 : Cf n), occ w ψ x x_1)
  nlinarith [Nat.cast_nonneg (α:=ℝ) s.card]
lemma pauli2 {n u} {w : Space → ℝ} {ψ : Cf (n+1) → ℝ} (hw : MemLp w 2) (h : MemLp ψ 2) (N : ∫ x,ψ x^2=1) (P : Pauli u ψ) : ∑ i,∫ x,occ w ψ i x≤2*∫ y,w y^2 := by
  rw [← Finset.sum_filter_add_sum_filter_not _ (fun i : Fin (n+1) => i.1<u),two_mul]
  --> ⊢ (∑ x with ↑x < u, ∫ (x_1 : Cf n), occ w ψ x x_1) + ∑ x with ¬↑x < u, ∫ (x_1 : Cf n), occ w ψ x x_1 ≤ (∫ (y : Space), w y ^ 2) + ∫ (y : Space), w y ^ 2
  apply add_le_add <;> refine (pauli hw h N).2 _ fun i a j b c => P i j c ?_ <;> simp at a b <;> omega
def kin {n} (ψ : Cf n → ℝ) (i : Fin n) (x : Cf n) := ∑ k,fderiv ℝ ψ x (Pi.single i (EuclideanSpace.single k 1))^2/2
lemma kinI {n} {ψ : Cf n → ℝ} (h : ContDiff ℝ (⊤:ℕ∞) ψ) (c : HasCompactSupport ψ) (i) : Integrable (kin ψ i) :=
  integrable_finset_sum _ fun k _ => (((h.continuous_fderiv (by simp)).clm_apply continuous_const).memLp_of_hasCompactSupport (c.fderiv_apply ℝ _)).integrable_sq.div_const _
lemma cs2 {E} [TopologicalSpace E] {f : E → ℝ} (c : HasCompactSupport f) : HasCompactSupport fun x => f x^2 := c.comp_left (g:=fun x:ℝ => x^2) (by simp)
def RR : ℝ := 227/64
lemma RRp : 0<RR := by norm_num [RR]
def nc : Fin 13 → Space := ![!₂[0,0,0],!₂[-6.04,0,-3.733],!₂[0,3.733,-6.04],!₂[0,-3.733,6.04],!₂[6.04,0,3.733],!₂[0,3.733,6.04],!₂[-3.733,6.04,0],!₂[3.733,-6.04,0],!₂[0,-3.733,-6.04],!₂[6.04,0,-3.733],!₂[3.733,6.04,0],!₂[-3.733,-6.04,0],!₂[-6.04,0,3.733]]
lemma nce : nuclei=List.ofFn fun A => (18,nc A) := rfl
set_option maxHeartbeats 4000000 in
lemma ncd (A B) (h : A≠B) : 7.1≤‖nc A-nc B‖ := by
  apply le_of_sq_le_sq _ (norm_nonneg _)
  --> ⊢ 7.1 ^ 2 ≤ ‖nc A - nc B‖ ^ 2
  rw [EuclideanSpace.norm_sq_eq,Fin.sum_univ_three]
  --> ⊢ 7.1 ^ 2 ≤ ‖(nc A - nc B).ofLp 0‖ ^ 2 + ‖(nc A - nc B).ofLp 1‖ ^ 2 + ‖(nc A - nc B).ofLp 2‖ ^ 2
  fin_cases A <;> fin_cases B <;> first | exact (h rfl).elim | (simp [nc]; norm_num)
lemma ncx (x : Space) {A B} (h : A≠B) : 7.1≤‖x-nc A‖+‖x-nc B‖ := (ncd A B h).trans (by simpa [dist_eq_norm] using dist_triangle_left (nc A) (nc B) x)
lemma nrep : nuclearRepulsion nuclei=162*∑ A,∑ B,1/‖nc A-nc B‖ := by
  have (n) (c : Cf n) : nuclearRepulsion (List.ofFn fun A => (18,c A))=162*∑ A,∑ B,1/‖c A-c B‖ := by
    induction n with
    --> c : Cf 0
    | zero => simp [nuclearRepulsion]
    | succ n ih =>
      --> ih : ∀ (c : Cf n), nuclearRepulsion (List.ofFn fun A => (18, c A)) = 162 * ∑ A, ∑ B, 1 / ‖c A - c B‖
      --> c : Cf (n + 1)
      rw [List.ofFn_succ,nuclearRepulsion,ih]
      --> ⊢ (List.map (fun m => (18, c 0).1 * m.1 / ‖(18, c 0).2 - m.2‖) (List.ofFn fun i => (18, c i.succ))).sum + 162 * ∑ A, ∑ B, 1 / ‖c A.succ - c B.succ‖ = 162 * ∑ A, ∑ B, 1 / ‖c A - c B‖
      simp [Fin.sum_univ_succ,List.sum_ofFn,Finset.sum_add_distrib,norm_sub_rev _ (c 0),div_eq_mul_inv,← Finset.mul_sum]; /-> ⊢ 18 * 18 * ∑ i, ‖c 0 - c i.succ‖⁻¹ + 162 * ∑ x, ∑ x_1, ‖c x.succ - c x_1.succ‖⁻¹ = 162 * (∑ i, ‖c 0 - c i.succ‖⁻¹ + (∑ i, ‖c 0 - c i.succ‖⁻¹ + ∑ x, ∑ x_1, ‖c x.succ - c x_1.succ‖⁻¹)) -/ ring
  rw [nce,this]
lemma potE {n u} (x : Cf n) : (molecule n u nuclei).potential x=(∑ i,∑ j,1/‖x i-x j‖)/2-18*∑ i,∑ A,1/‖x i-nc A‖+nuclearRepulsion nuclei := by
  have e (i j : Fin n) : 1/‖x i-x j‖=(if j < i then 1/‖x i-x j‖ else 0)+(if i<j then 1/‖x j-x i‖ else 0) := by
    rcases lt_trichotomy i j with h|h|h
    --> h : i < j
    · simp [h,h.not_gt,norm_sub_rev]
    --> h : i = j
    · simp [h]
    --> h : j < i
    · simp [h,h.not_gt]
  rw [Finset.sum_congr rfl fun i _ => Finset.sum_congr rfl fun j _ => e i j]
  --> ⊢ (molecule n u nuclei).potential x = (∑ i, ∑ j, ((if j < i then 1 / ‖x i - x j‖ else 0) + if i < j then 1 / ‖x j - x i‖ else 0)) / 2 - 18 * ∑ i, ∑ A, 1 / ‖x i - nc A‖ + nuclearRepulsion nuclei
  simp only [Finset.sum_add_distrib]
  --> ⊢ (molecule n u nuclei).potential x = ((∑ x_1, ∑ x_2, if x_2 < x_1 then 1 / ‖x x_1 - x x_2‖ else 0) + ∑ x_1, ∑ x_2, if x_1 < x_2 then 1 / ‖x x_2 - x x_1‖ else 0) / 2 - 18 * ∑ i, ∑ A, 1 / ‖x i - nc A‖ + nuclearRepulsion nuclei
  rw [Finset.sum_comm (f:=fun i j => if i<j then 1/‖x j-x i‖ else 0)]
  --> ⊢ (molecule n u nuclei).potential x = (… + ∑ y, ∑ x_1, if x_1 < y then 1 / ‖x y - x x_1‖ else 0) / 2 - 18 * ∑ i, ∑ A, 1 / ‖x i - nc A‖ + nuclearRepulsion nuclei
  dsimp only [molecule]; congr 1
  --> ⊢ coulomb nuclei x = …
  simp only [coulomb,nce,List.map_ofFn,List.sum_ofFn,Function.comp,Finset.sum_sub_distrib,← Finset.sum_filter,Finset.filter_gt_eq_Iio,Finset.mul_sum,mul_one_div]; /-> ⊢ ∑ x_1, ∑ j < x_1, 1 / ‖x x_1 - x j‖ - ∑ x_1, ∑ x_2, 18 / ‖x x_1 - nc x_2‖ = (∑ x_1, ∑ j < x_1, 1 / ‖x x_1 - x j‖ + ∑ x_1, ∑ j < x_1, 1 / ‖x x_1 - x j‖) / 2 - ∑ x_1, ∑ x_2, 18 / ‖x x_1 - nc x_2‖ -/ ring
lemma enE {n u} (ψ : Cf n → ℝ) (x) : kinetic (molecule n u nuclei).mass ψ x+(molecule n u nuclei).potential x*ψ x^2=∑ i,kin ψ i x+(∑ i,∑ j,ψ x^2/‖x i-x j‖)/2-18*∑ i,∑ A,ψ x^2/‖x i-nc A‖+nuclearRepulsion nuclei*ψ x^2 := by
  rw [potE]; simp only [kinetic,molecule,mul_one,kin,div_eq_mul_one_div (ψ x^2),← Finset.mul_sum]; /-> ⊢ ∑ x_1, ∑ x_2, (fderiv ℝ ψ x) (Pi.single x_1 (EuclideanSpace.single x_2 1)) ^ 2 / 2 + ((∑ i, ∑ j, 1 / ‖x i - x j‖) / 2 - 18 * ∑ i, ∑ A, 1 / ‖x i - nc A‖ + nuclearRepulsion nuclei) * ψ x ^ 2 = ∑ i, ∑ k, (fderiv ℝ ψ x) (Pi.single i (EuclideanSpace.single k 1)) ^ 2 / 2 + (ψ x ^ 2 * ∑ i, ∑ i_1, 1 / ‖x i - x i_1‖) / 2 - 18 * (ψ x ^ 2 * ∑ i, ∑ i_1, 1 / ‖x i - nc i_1‖) + nuclearRepulsion nuclei * ψ x ^ 2 -/ ring
end
noncomputable section
open MeasureTheory Set Real Filter Topology
macro "ic" : tactic => `(tactic| (intros; apply Continuous.intervalIntegrable; fun_prop))
lemma flux {a b : ℝ} {F d g : ℝ → ℝ} (h : a≤b) (D : ∀ x,HasDerivAt F (d x) x) (c : Continuous g) (l : ∀ x,a≤x → x≤b → d x≤g x) : F b-F a≤∫ x in a..b,g x :=
  intervalIntegral.sub_le_integral_of_hasDeriv_right_of_le h (fun x _ => (D x).continuousAt.continuousWithinAt) (fun x _ => (D x).hasDerivWithinAt) c.integrableOn_Icc fun x h => l x h.1.le h.2.le
lemma dcont {u d : ℝ → ℝ} (D : ∀ x,HasDerivAt u (d x) x) : Continuous u := continuous_iff_continuousAt.2 fun x => (D x).continuousAt
def a2 (A B k h : ℝ) := A-|B| *h^2*k/8
def ka (A B k h : ℝ) := 1/2-|B| *h^2/(8*k)+min (a2 A B k h) 0*h^2/2
lemma cell {u d : ℝ → ℝ} (D : ∀ x,HasDerivAt u (d x) x) (c : Continuous d) {a b A B k m : ℝ} (h : a<b) (hk : 0<k) (K : 0≤ka A B k (b-a)) (hm : ∫ x in a..b,u x=(b-a)*m) :
    2*ka A B k (b-a)/(b-a)*((m-u a)^2+(u b-m)^2)+a2 A B k (b-a)*(b-a)*m^2≤∫ x in a..b,d x^2/2+(A+B*(x-(a+b)/2))*u x^2 := by
  have cu := dcont D
  --> cu : Continuous u
  have p := sub_pos.2 h
  --> p : 0 < b - a
  have X (x : ℝ) := hasDerivAt_id' x
  --> X : ∀ (x : ℝ), HasDerivAt (fun x => x) 1 x
  set E := ∫ x in a..b,d x^2 with hE
  set N := ∫ x in a..b,u x^2 with hN
  have lin (s t v w : ℝ) : ∫ x in a..b,s*d x^2+t*u x^2+v*u x+w=s*E+t*N+v*((b-a)*m)+(b-a)*w := by
    rw [intervalIntegral.integral_add (by ic) (by ic),intervalIntegral.integral_add (by ic) (by ic),intervalIntegral.integral_add (by ic) (by ic)]; /-> ⊢ (((∫ (x : ℝ) in a..b, s * d x ^ 2) + ∫ (x : ℝ) in a..b, t * u x ^ 2) + ∫ (x : ℝ) in a..b, v * u x) + ∫ (x : ℝ) in a..b, w = … -/ simp [hm,E,N]
  have e1 : 2/(b-a)*((m-u a)^2+(u b-m)^2)≤E := by
    have key (s t : ℝ) := flux h.le (fun x => (((((X x).sub_const ((a+b)/2)).const_mul t).const_add s).const_mul 2 |>.fun_mul (D x)).fun_sub ((((X x).sub_const ((a+b)/2)).fun_pow 2).const_mul (s*t))) (g:=fun x => 1*d x^2+0*u x^2+(2*t)*u x+(s^2+t^2*(b-a)^2/4)) (by fun_prop) fun x p q => by
      --> s t x : ℝ;  p : a ≤ x;  q : x ≤ b
      --> ⊢ 2 * (t * 1) * u x + 2 * (s + t * (x - (a + b) / 2)) * d x - s * t * (↑2 * (x - (a + b) / 2) ^ (2 - 1) * 1) ≤ 1 * d x ^ 2 + 0 * u x ^ 2 + 2 * t * u x + (s ^ 2 + t ^ 2 * (b - a) ^ 2 / 4)
      norm_num; /-> ⊢ 2 * t * u x + … ≤ d x ^ 2 + 2 * t * u x + (s ^ 2 + t ^ 2 * (b - a) ^ 2 / 4) + s * t * (2 * (x - (a + b) / 2)) -/ nlinarith [sq_nonneg (d x-s-t*(x-(a+b)/2)),mul_nonneg (sq_nonneg t) (mul_nonneg (sub_nonneg.2 p) (sub_nonneg.2 q))]
    --> key : ∀ (s t : ℝ), 2 * (s + t * (b - (a + b) / 2)) * u b - s * t * (b - (a + b) / 2) ^ 2 - (2 * (s + t * (a - (a + b) / 2)) * u a - s * t * (a - (a + b) / 2) ^ 2) ≤ ∫ (x : ℝ) in a..b, 1 * d x ^ 2 + 0 * u x ^ 2 + 2 * t * u x + (s ^ 2 + t ^ 2 * (b - a) ^ 2 / 4)
    have := key ((u b-u a)/(b-a)) (2*(u a+u b-2*m)/(b-a)^2)
    rw [lin,← sub_nonneg] at this
    rw [← sub_nonneg]; refine this.trans_eq ?_; field_simp; ring
  have e2 : (b-a)*m^2≤N := by
    have := intervalIntegral.integral_nonneg (μ:=volume) (f:=fun x => 0*d x^2+1*u x^2+(-2*m)*u x+m^2) h.le fun x _ => by nlinarith [sq_nonneg (u x-m)]
    --> this : 0 ≤ ∫ (u_1 : ℝ) in a..b, 0 * d u_1 ^ 2 + 1 * u u_1 ^ 2 + -2 * m * u u_1 + m ^ 2
    rw [lin] at this; /-> this : 0 ≤ 0 * E + 1 * N + -2 * m * ((b - a) * m) + (b - a) * m ^ 2 -/ linarith
  have e3 : N≤(b-a)*m^2+(b-a)^2/2*E := by
    have q (x) (p : a≤x) (q : x≤b) : (u x-u a)^2≤(x-a)*E := by
      rcases p.eq_or_lt with rfl|l
      --> p : a ≤ a;  q : a ≤ b  ⊢ (u a - u a) ^ 2 ≤ (a - a) * E
      · simp
      --> l : a < x
      have l := sub_pos.2 l
      --> l : 0 < x - a
      have key (s : ℝ) := flux p (fun x => ((D x).const_mul (2*s)).fun_sub ((X x).const_mul (s^2))) (g:=fun x => d x^2) (by fun_prop) fun x _ _ => by nlinarith [sq_nonneg (d x-s)]
      --> key : ∀ (s : ℝ), 2 * s * u x - s ^ 2 * x - (2 * s * u a - s ^ 2 * a) ≤ ∫ (x : ℝ) in a..x, d x ^ 2
      have := (key ((u x-u a)/(x-a))).trans (intervalIntegral.integral_mono_interval le_rfl p q (.of_forall fun _ => sq_nonneg _) (by ic))
      --> this : 2 * ((u x - u a) / (x - a)) * u x - ((u x - u a) / (x - a)) ^ 2 * x - (2 * ((u x - u a) / (x - a)) * u a - ((u x - u a) / (x - a)) ^ 2 * a) ≤ ∫ (x : ℝ) in a..b, d x ^ 2
      rw [← div_le_iff₀' l]; refine le_trans (le_of_eq ?_) this; field_simp; /-> ⊢ (u x - u a) ^ 2 * (x - a) = (u x - u a) * (u x * (x - a) * 2 - (u x - u a) * x - (u a * (x - a) * 2 - (u x - u a) * a)) -/ ring
    have := flux h.le (fun x => (((X x).sub_const a).fun_pow 2).const_mul (-E/2)) (g:=fun x => 0*d x^2+(-1)*u x^2+(2*u a)*u x+(-u a^2)) (by fun_prop) fun x p r => by
      --> x : ℝ;  p : a ≤ x;  r : x ≤ b
      --> ⊢ -E / 2 * (↑2 * (x - a) ^ (2 - 1) * 1) ≤ 0 * d x ^ 2 + -1 * u x ^ 2 + 2 * u a * u x + -u a ^ 2
      norm_num; /-> ⊢ u x ^ 2 + (-E / 2 * (2 * (x - a)) + u a ^ 2) ≤ 2 * u a * u x -/ linarith [q x p r]
    --> this : -E / 2 * (b - a) ^ 2 - -E / 2 * (a - a) ^ 2 ≤ ∫ (x : ℝ) in a..b, 0 * d x ^ 2 + -1 * u x ^ 2 + 2 * u a * u x + -u a ^ 2
    rw [lin] at this; /-> this : -E / 2 * (b - a) ^ 2 - -E / 2 * (a - a) ^ 2 ≤ 0 * E + -1 * N + 2 * u a * ((b - a) * m) + (b - a) * -u a ^ 2 -/ linarith [mul_nonneg p.le (sq_nonneg (m-u a))]
  have e4 := flux h.le (fun x => ((((X x).sub_const a).fun_mul ((X x).sub_const b)).const_mul (B/2)).fun_mul ((D x).fun_pow 2)) (g:=fun x => (d x^2/2+(A+B*(x-(a+b)/2))*u x^2)-((1/2-|B| *(b-a)^2/(8*k))*d x^2+a2 A B k (b-a)*u x^2+0*u x+0)) (by fun_prop) fun x p q => by
    --> x : ℝ;  p : a ≤ x;  q : x ≤ b
    --> ⊢ B / 2 * (1 * (x - b) + (x - a) * 1) * u x ^ 2 + B / 2 * ((x - a) * (x - b)) * (↑2 * u x ^ (2 - 1) * d x) ≤ … - ((1 / 2 - |B| * (b - a) ^ 2 / (8 * k)) * d x ^ 2 + a2 A B k (b - a) * u x ^ 2 + 0 * u x + 0)
    have w : B*(2*u x*d x)≤|B| *(k*u x^2+d x^2/k) := by
      refine (le_abs_self _).trans ?_; rw [abs_mul B]; gcongr
      --> ⊢ |2 * u x * d x| ≤ k * u x ^ 2 + d x ^ 2 / k
      rw [abs_le]; /-> ⊢ -(k * u x ^ 2 + d x ^ 2 / k) ≤ 2 * u x * d x ∧ 2 * u x * d x ≤ k * u x ^ 2 + d x ^ 2 / k -/ constructor <;> field_simp <;> linarith [sq_nonneg (k*u x+d x),sq_nonneg (k*u x-d x)]
    have w : -B*(2*u x*d x)≤|B| *(k*u x^2+d x^2/k) := by
      refine (le_abs_self _).trans ?_; rw [abs_mul (-B),abs_neg]; gcongr
      --> ⊢ |2 * u x * d x| ≤ k * u x ^ 2 + d x ^ 2 / k
      rw [abs_le]; constructor <;> field_simp <;> linarith [sq_nonneg (k*u x+d x),sq_nonneg (k*u x-d x)]
    have := mul_le_mul w (show (x-a)*(b-x)≤(b-a)^2/4 by linarith [sq_nonneg (x-(a+b)/2)]) (mul_nonneg (sub_nonneg.2 p) (sub_nonneg.2 q)) (by positivity)
    --> this : -B * (2 * u x * d x) * ((x - a) * (b - x)) ≤ |B| * (k * u x ^ 2 + d x ^ 2 / k) * ((b - a) ^ 2 / 4)
    norm_num [a2]; /-> ⊢ B / 2 * (x - b + (x - a)) * u x ^ 2 + B / 2 * ((x - a) * (x - b)) * (2 * u x * d x) ≤ … - (… + (A - |B| * (b - a) ^ 2 * k / 8) * u x ^ 2) -/ linear_combination this/2
  --> e4 : B / 2 * ((b - a) * (b - b)) * u b ^ 2 - B / 2 * ((a - a) * (a - b)) * u a ^ 2 ≤ ∫ (x : ℝ) in a..b, d x ^ 2 / 2 + (A + B * (x - (a + b) / 2)) * u x ^ 2 - ((1 / 2 - |B| * (b - a) ^ 2 / (8 * k)) * d x ^ 2 + a2 A B k (b - a) * u x ^ 2 + 0 * u x + 0)
  rw [intervalIntegral.integral_sub (by ic) (by ic),lin] at e4
  --> e4 : … ≤ (∫ (x : ℝ) in a..b, …) - (… * E + a2 A B k (b - a) * N + 0 * ((b - a) * m) + (b - a) * 0)
  have f1 := mul_le_mul_of_nonneg_left e1 K
  --> f1 : ka A B k (b - a) * (2 / (b - a) * ((m - u a) ^ 2 + (u b - m) ^ 2)) ≤ ka A B k (b - a) * E
  have f2 := mul_le_mul_of_nonneg_left e2 (sub_nonneg.2 (min_le_left (a2 A B k (b-a)) 0))
  --> f2 : (a2 A B k (b - a) - min (a2 A B k (b - a)) 0) * ((b - a) * m ^ 2) ≤ (a2 A B k (b - a) - min (a2 A B k (b - a)) 0) * N
  have f3 := mul_le_mul_of_nonpos_left e3 (min_le_right (a2 A B k (b-a)) 0)
  --> f3 : min (a2 A B k (b - a)) 0 * ((b - a) * m ^ 2 + (b - a) ^ 2 / 2 * E) ≤ min (a2 A B k (b - a)) 0 * N
  unfold ka at *; linear_combination e4+f1+f2+f3
lemma cover (t : ℕ → ℝ) {n : ℕ} (h : 0<n) {x : ℝ} (a : t 0≤x) (b : x≤t n) : ∃ i<n,t i≤x ∧ x≤t (i+1) := by
  induction n,h using Nat.le_induction with
  | base => exact ⟨0,by simp,a,b⟩
  | succ n _ ih =>
    rcases le_total x (t n) with l|l
    · obtain ⟨i,p,q⟩ := ih l; exact ⟨i,by omega,q⟩
    · exact ⟨n,by omega,l,b⟩
lemma radial {f d z : ℝ → ℝ} (D : ∀ x,HasDerivAt f (d x) x) (c : Continuous d) (cz : Continuous z) (t A B k m : ℕ → ℝ) {l : ℝ} (hl : 0≤l) (t0 : 0<t 0) (t1 : t 0≤1/200) (z0 : ∀ x,0≤x → x≤t 0 → -19≤z x) (n : ℕ)
    (H : ∀ i<n,0<t i ∧ t i<t (i+1) ∧ 0<k i ∧ 0≤ka (A i) (B i) (k i) (t (i+1)-t i) ∧ (∫ x in t i..t (i+1),x*f x)=(t (i+1)-t i)*m i ∧ ∀ x,t i≤x → x≤t (i+1) → A i+B i*(x-(t i+t (i+1))/2)≤z x/x+l/x^2) :
    (1/(2*t 0)-10)*(t 0*f (t 0))^2-t n*f (t n)^2/2+∑ i∈Finset.range n,(2*ka (A i) (B i) (k i) (t (i+1)-t i)/(t (i+1)-t i)*((m i-t i*f (t i))^2+(t (i+1)*f (t (i+1))-m i)^2)+a2 (A i) (B i) (k i) (t (i+1)-t i)*(t (i+1)-t i)*m i^2)≤∫ r in 0..t n,r^2/2*d r^2+(r*z r+l)*f r^2 := by
  have cf := dcont D
  --> cf : Continuous f
  have X (x : ℝ) := hasDerivAt_id' x
  --> X : ∀ (x : ℝ), HasDerivAt (fun x => x) 1 x
  have U (x) := (X x).fun_mul (D x)
  --> U : ∀ (x : ℝ), HasDerivAt (fun i => i * f i) (1 * f x + x * d x) x
  induction n with
  | zero =>
    --> H : ∀ i < 0, 0 < t i ∧ t i < t (i + 1) ∧ 0 < k i ∧ 0 ≤ ka (A i) (B i) (k i) (t (i + 1) - t i) ∧ ∫ (x : ℝ) in t i..t (i + 1), x * f x = (t (i + 1) - t i) * m i ∧ ∀ (x : ℝ), t i ≤ x → x ≤ t (i + 1) → A i + B i * (x - (t i + t (i + 1)) / 2) ≤ z x / x + l / x ^ 2
    --> ⊢ … - t 0 * f (t 0) ^ 2 / 2 + ∑ i ∈ Finset.range 0, … ≤ ∫ (r : ℝ) in 0..t 0, …
    have := flux t0.le (fun x => ((U x).fun_pow 2).const_mul (-10)) (g:=fun r => r^2/2*d r^2+(r*z r+l)*f r^2) (by fun_prop) fun x p q => by
      --> x : ℝ;  p : 0 ≤ x;  q : x ≤ t 0
      --> ⊢ -10 * (↑2 * (x * f x) ^ (2 - 1) * (1 * f x + x * d x)) ≤ x ^ 2 / 2 * d x ^ 2 + (x * z x + l) * f x ^ 2
      have : 0≤z x+20-200*x := by linarith [z0 x p q]
      have : 0≤(x*(z x+20-200*x)+l)*f x^2+(x*d x+20*x*f x)^2/2 := by positivity
      norm_num; /-> ⊢ -(10 * (2 * (x * f x) * (f x + x * d x))) ≤ x ^ 2 / 2 * d x ^ 2 + (x * z x + l) * f x ^ 2 -/ linarith
    --> this : -10 * (t 0 * f (t 0)) ^ 2 - -10 * (0 * f 0) ^ 2 ≤ ∫ (x : ℝ) in 0..t 0, x ^ 2 / 2 * d x ^ 2 + (x * z x + l) * f x ^ 2
    refine le_trans (le_of_eq ?_) this; simp; field_simp; /-> ⊢ f (t 0) ^ 2 * (1 - t 0 * 2 * 10 - 1) = -(t 0 * 2 * 10 * f (t 0) ^ 2) -/ ring
  | succ n ih =>
    --> H : ∀ i < n + 1, …
    --> ⊢ … - t (n + 1) * f (t (n + 1)) ^ 2 / 2 + ∑ i ∈ Finset.range (n + 1), … ≤ ∫ (r : ℝ) in 0..t (n + 1), …
    have ih := ih fun i h => H i (by omega)
    --> ih : (1 / (2 * t 0) - 10) * (t 0 * f (t 0)) ^ 2 - t n * f (t n) ^ 2 / 2 + ∑ i ∈ Finset.range n, (2 * ka (A i) (B i) (k i) (t (i + 1) - t i) / (t (i + 1) - t i) * ((m i - t i * f (t i)) ^ 2 + (t (i + 1) * f (t (i + 1)) - m i) ^ 2) + a2 (A i) (B i) (k i) (t (i + 1) - t i) * (t (i + 1) - t i) * m i ^ 2) ≤ ∫ (r : ℝ) in 0..t n, r ^ 2 / 2 * d r ^ 2 + (r * z r + l) * f r ^ 2
    obtain ⟨p,q,r,s,u,v⟩ := H n (by omega)
    --> p : 0 < t n;  q : t n < t (n + 1);  r : 0 < k n;  s : 0 ≤ ka (A n) (B n) (k n) (t (n + 1) - t n)
    --> u : ∫ (x : ℝ) in t n..t (n + 1), x * f x = (t (n + 1) - t n) * m n
    --> v : ∀ (x : ℝ), t n ≤ x → x ≤ t (n + 1) → A n + B n * (x - (t n + t (n + 1)) / 2) ≤ z x / x + l / x ^ 2
    have a := cell U (by fun_prop) q r s u
    --> a : 2 * ka (A n) (B n) (k n) (t (n + 1) - t n) / (t (n + 1) - t n) * ((m n - t n * f (t n)) ^ 2 + (t (n + 1) * f (t (n + 1)) - m n) ^ 2) + a2 (A n) (B n) (k n) (t (n + 1) - t n) * (t (n + 1) - t n) * m n ^ 2 ≤ ∫ (x : ℝ) in t n..t (n + 1), (1 * f x + x * d x) ^ 2 / 2 + (A n + B n * (x - (t n + t (n + 1)) / 2)) * (x * f x) ^ 2
    have b := flux q.le (fun x => ((X x).fun_mul ((D x).fun_pow 2)).const_mul (-1/2)) (g:=fun x => (x^2/2*d x^2+(x*z x+l)*f x^2)-((1*f x+x*d x)^2/2+(A n+B n*(x-(t n+t (n+1))/2))*(x*f x)^2)) (by fun_prop) fun x a b => by
      --> x : ℝ;  a : t n ≤ x;  b : x ≤ t (n + 1)
      --> ⊢ -1 / 2 * (1 * f x ^ 2 + x * (↑2 * f x ^ (2 - 1) * d x)) ≤ x ^ 2 / 2 * d x ^ 2 + (x * z x + l) * f x ^ 2 - ((1 * f x + x * d x) ^ 2 / 2 + (A n + B n * (x - (t n + t (n + 1)) / 2)) * (x * f x) ^ 2)
      have p := p.trans_le a
      --> p : 0 < x
      have := mul_le_mul_of_nonneg_right (v x a b) (sq_nonneg (x*f x))
      --> this : (A n + B n * (x - (t n + t (n + 1)) / 2)) * (x * f x) ^ 2 ≤ (z x / x + l / x ^ 2) * (x * f x) ^ 2
      rw [show (z x/x+l/x^2)*(x*f x)^2=(x*z x+l)*f x^2 by field_simp] at this
      --> this : (A n + B n * (x - (t n + t (n + 1)) / 2)) * (x * f x) ^ 2 ≤ (x * z x + l) * f x ^ 2
      norm_num; /-> ⊢ (f x + x * d x) ^ 2 / 2 + … ≤ x ^ 2 / 2 * d x ^ 2 + (x * z x + l) * f x ^ 2 + 1 / 2 * (f x ^ 2 + x * (2 * f x * d x)) -/ linear_combination this
    --> b : -1 / 2 * (t (n + 1) * f (t (n + 1)) ^ 2) - -1 / 2 * (t n * f (t n) ^ 2) ≤ ∫ (x : ℝ) in t n..t (n + 1), x ^ 2 / 2 * d x ^ 2 + (x * z x + l) * f x ^ 2 - ((1 * f x + x * d x) ^ 2 / 2 + (A n + B n * (x - (t n + t (n + 1)) / 2)) * (x * f x) ^ 2)
    rw [intervalIntegral.integral_sub (by ic) (by ic)] at b
    --> b : … ≤ (∫ (x : ℝ) in t n..t (n + 1), …) - ∫ (x : ℝ) in t n..t (n + 1), (1 * f x + x * d x) ^ 2 / 2 + …
    rw [Finset.sum_range_succ,← intervalIntegral.integral_add_adjacent_intervals (b:=t n) (by ic) (by ic)]
    linear_combination ih+a+b
end
noncomputable section
open MeasureTheory Set Real Filter Topology
open Numerics
set_option maxRecDepth 10000
set_option maxHeartbeats 1000000
def zz (r : ℝ) := Z r-5*r
@[fun_prop] lemma zzc : Continuous zz := by unfold zz Z; /-> ⊢ Continuous fun r => z0 + ∑ j ∈ Finset.range 800, zs j * (max (zt j) (min r (zt (j + 1))) - zt j) - 5 * r -/ fun_prop
lemma Zm (H : Facts) : Monotone Z := fun a b h => by
  --> ⊢ Z a ≤ Z b
  unfold Z; gcongr with i hi; /-> i : ℕ;  hi : i ∈ Finset.range 800  ⊢ 0 ≤ zs i -/ exact H.1 i (Finset.mem_range.1 hi)
lemma msp (H : Facts) : ∀ i<1500,0< ms i ∧ ms i< ms (i+1) ∧ 0<kk i := H.2.2.2.2.2.2.1
lemma msm (H : Facts) {i j} (h : i≤j) (k : j≤1500) : ms i≤ ms j := by
  induction j,h using Nat.le_induction with
  --> k : i ≤ 1500  ⊢ ms i ≤ ms i
  | base => rfl
  --> ih : j ≤ 1500 → ms i ≤ ms j;  k : j + 1 ≤ 1500  ⊢ ms i ≤ ms (j + 1)
  | succ j _ ih => exact (ih (by omega)).trans (msp H j k).2.1.le
lemma mse (H : Facts) : ms 1500=RR := H.2.2.2.2.2.1.2.2.1
lemma linb (H : Facts) {l i} (hl : l<3) (hi : i<1500) (x) (a : ms i≤x) (b : x≤ ms (i+1)) : ln l i x≤zz x/x+la l/x^2 := by
  obtain ⟨j,hj,p,q⟩ := cover (pt i) (n:=500) (x:=x) (by simp) (by simpa [pt]) (by simpa [pt,hh])
  --> j : ℕ;  hj : j < 500;  p : pt i j ≤ x;  q : x ≤ pt i (j + 1)
  have k := (H.2.2.2.2.2.2.2.1 l hl i hi).2 j hj
  --> k : max (ln l i (pt i j)) (ln l i (pt i (j + 1))) ≤ min (zl i j / pt i j) (zl i j / pt i (j + 1)) + la l / pt i (j + 1) ^ 2
  obtain ⟨u,v,-⟩ := msp H i hi
  --> u : 0 < ms i;  v : ms i < ms (i + 1)
  have v := sub_pos.2 v
  --> v : 0 < ms (i + 1) - ms i
  have p0 : 0<pt i j := by unfold pt hh; /-> ⊢ 0 < ms i + (ms (i + 1) - ms i) * ↑j / 500 -/ positivity
  have x0 := p0.trans_le p
  --> x0 : 0 < x
  refine le_trans ?_ (k.trans (add_le_add ?_ ?_))
  --> ⊢ ln l i x ≤ max (ln l i (pt i j)) (ln l i (pt i (j + 1)))
  · rw [le_max_iff]; unfold ln; rcases le_total 0 (be l i) with h|h
    --> h : 0 ≤ be l i
    --> ⊢ al l i + be l i * (x - (ms i + ms (i + 1)) / 2) ≤ al l i + be l i * (pt i j - (ms i + ms (i + 1)) / 2) ∨ al l i + be l i * (x - (ms i + ms (i + 1)) / 2) ≤ al l i + be l i * (pt i (j + 1) - (ms i + ms (i + 1)) / 2)
    right; nlinarith; left; /-> h : be l i ≤ 0  ⊢ al l i + be l i * (x - (ms i + ms (i + 1)) / 2) ≤ al l i + be l i * (pt i j - (ms i + ms (i + 1)) / 2) -/ nlinarith
  --> ⊢ min (zl i j / pt i j) (zl i j / pt i (j + 1)) ≤ zz x / x
  · trans zl i j/x
    --> ⊢ min (zl i j / pt i j) (zl i j / pt i (j + 1)) ≤ zl i j / x
    · rw [min_le_iff]; rcases le_total 0 (zl i j) with h|h
      --> h : 0 ≤ zl i j  ⊢ zl i j / pt i j ≤ zl i j / x ∨ zl i j / pt i (j + 1) ≤ zl i j / x
      · right; /-> ⊢ zl i j / pt i (j + 1) ≤ zl i j / x -/ gcongr
      --> h : zl i j ≤ 0  ⊢ zl i j / pt i j ≤ zl i j / x ∨ zl i j / pt i (j + 1) ≤ zl i j / x
      · left; /-> ⊢ zl i j / pt i j ≤ zl i j / x -/ exact mul_le_mul_of_nonpos_left (inv_anti₀ p0 p) h
    --> ⊢ zl i j / x ≤ zz x / x
    · gcongr; unfold zl zz; /-> ⊢ Z (pt i j) - 5 * pt i (j + 1) ≤ Z x - 5 * x -/ linarith [Zm H p]
  --> ⊢ la l / pt i (j + 1) ^ 2 ≤ la l / x ^ 2
  · unfold la; /-> ⊢ ↑l * (↑l + 1) / 2 / pt i (j + 1) ^ 2 ≤ ↑l * (↑l + 1) / 2 / x ^ 2 -/ gcongr
lemma matQ (H : Facts) {l} (hl : l<3) (u m : ℕ → ℝ) : 0≤(1/(2*ms 0)-10)*u 0^2-32/227*u 1500^2+∑ i∈Finset.range 1500,(eg l i*((m i-u i)^2+(u (i+1)-m i)^2)+A2 l i*hh i*m i^2)+∑ k∈Finset.range 3,(∑ i∈Finset.range 1500,ww l k i*(hh i*m i))^2 := by
  let x (i : ℕ) := if i%2=1 then m (i/2) else u (i/2)
  have d (n : ℕ) : (2*n+1)/2=n ∧ (2*n+1+1)/2=n+1 ∧ (2*n+1+1)%2=0 := by omega
  have a (n) : ∑ i∈Finset.range (2*n+1),x i*pd l i*x i-∑ i∈Finset.range (2*n),x i*(2*eg l (i/2))*x (i+1)=(1/(2*ms 0)-10)*u 0^2+eg l n*u n^2+∑ i∈Finset.range n,(eg l i*((m i-u i)^2+(u (i+1)-m i)^2)+A2 l i*hh i*m i^2) := by
    induction n with
    --> ⊢ ∑ i ∈ Finset.range (2 * 0 + 1), x i * pd l i * x i - ∑ i ∈ Finset.range (2 * 0), … = (1 / (2 * ms 0) - 10) * u 0 ^ 2 + eg l 0 * u 0 ^ 2 + ∑ i ∈ Finset.range 0, …
    | zero => simp [x,pd]; /-> ⊢ u 0 * ((ms 0)⁻¹ * 2⁻¹ - 10 + eg l 0) * u 0 = ((ms 0)⁻¹ * 2⁻¹ - 10) * u 0 ^ 2 + eg l 0 * u 0 ^ 2 -/ ring
    | succ n ih =>
      --> ih : ∑ i ∈ Finset.range (2 * n + 1), x i * pd l i * x i - ∑ i ∈ Finset.range (2 * n), x i * (2 * eg l (i / 2)) * x (i + 1) = (1 / (2 * ms 0) - 10) * u 0 ^ 2 + eg l n * u n ^ 2 + ∑ i ∈ Finset.range n, (eg l i * ((m i - u i) ^ 2 + (u (i + 1) - m i) ^ 2) + A2 l i * hh i * m i ^ 2)
      --> ⊢ ∑ i ∈ Finset.range (2 * (n + 1) + 1), x i * pd l i * x i - ∑ i ∈ Finset.range (2 * (n + 1)), … = (1 / (2 * ms 0) - 10) * u 0 ^ 2 + eg l (n + 1) * u (n + 1) ^ 2 + ∑ i ∈ Finset.range (n + 1), …
      rw [show 2*(n+1)=2*n+1+1 by ring]
      --> ⊢ ∑ i ∈ Finset.range (2 * n + 1 + 1 + 1), x i * pd l i * x i - ∑ i ∈ Finset.range (2 * n + 1 + 1), … = …
      simp only [Finset.sum_range_succ] at ih ⊢
      --> ih : ∑ i ∈ Finset.range (2 * n), x i * pd l i * x i + x (2 * n) * pd l (2 * n) * x (2 * n) - … = …
      --> ⊢ (long)
      simp [x,pd,d] at ih ⊢; linear_combination ih
  have b (k n) : ∑ i∈Finset.range (2*n+1),x i*vv l k i=∑ i∈Finset.range n,ww l k i*(hh i*m i) := by
    induction n with
    --> ⊢ ∑ i ∈ Finset.range (2 * 0 + 1), x i * vv l k i = ∑ i ∈ Finset.range 0, ww l k i * (hh i * m i)
    | zero => simp [vv]
    | succ n ih =>
      --> ih : ∑ i ∈ Finset.range (2 * n + 1), x i * vv l k i = ∑ i ∈ Finset.range n, ww l k i * (hh i * m i)
      --> ⊢ ∑ i ∈ Finset.range (2 * (n + 1) + 1), x i * vv l k i = ∑ i ∈ Finset.range (n + 1), ww l k i * (hh i * m i)
      rw [show 2*(n+1)=2*n+1+1 by ring,Finset.sum_range_succ,Finset.sum_range_succ,ih,Finset.sum_range_succ]
      --> ⊢ ∑ i ∈ Finset.range n, ww l k i * (hh i * m i) + x (2 * n + 1) * vv l k (2 * n + 1) + x (2 * n + 2) * vv l k (2 * n + 2) = ∑ x ∈ Finset.range n, ww l k x * (hh x * m x) + ww l k n * (hh n * m n)
      simp [x,vv,d]; /-> ⊢ m n * (ww l k n * hh n) = ww l k n * (hh n * m n) -/ ring
  have c (s : Finset ℕ) : ∑ i∈s,∑ j∈s,x i*(∑ k∈Finset.range 3,vv l k i*vv l k j)*x j=∑ k∈Finset.range 3,(∑ i∈s,x i*vv l k i)^2 := by
    simp only [Finset.sum_range_succ,Finset.sum_range_zero,zero_add,sq,Finset.sum_mul_sum,← Finset.sum_add_distrib]
    --> ⊢ ∑ x_1 ∈ s, ∑ x_2 ∈ s, x x_1 * (vv l 0 x_1 * vv l 0 x_2 + vv l 1 x_1 * vv l 1 x_2 + vv l 2 x_1 * vv l 2 x_2) * x x_2 = ∑ x_1 ∈ s, ∑ x_2 ∈ s, (x x_1 * vv l 0 x_1 * (x x_2 * vv l 0 x_2) + x x_1 * vv l 1 x_1 * (x x_2 * vv l 1 x_2) + x x_1 * vv l 2 x_1 * (x x_2 * vv l 2 x_2))
    congr! 2; /-> a✝¹ : x✝¹ ∈ s;  a✝ : x✝ ∈ s  ⊢ x x✝¹ * (vv l 0 x✝¹ * vv l 0 x✝ + vv l 1 x✝¹ * vv l 1 x✝ + vv l 2 x✝¹ * vv l 2 x✝) * x x✝ = x x✝¹ * vv l 0 x✝¹ * (x x✝ * vv l 0 x✝) + x x✝¹ * vv l 1 x✝¹ * (x x✝ * vv l 1 x✝) + x x✝¹ * vv l 2 x✝¹ * (x x✝ * vv l 2 x✝) -/ ring
  have e (n) (f : ℕ → ℝ) : ∑ i∈Finset.range (n+1),(if i+1∈Finset.range (n+1) then f i else 0)=∑ i∈Finset.range n,f i := by
    rw [Finset.sum_range_succ,if_neg (by simp),add_zero]; /-> ⊢ (∑ x ∈ Finset.range n, if x + 1 ∈ Finset.range (n + 1) then f x else 0) = ∑ i ∈ Finset.range n, f i -/ exact Finset.sum_congr rfl fun i h => if_pos (by simpa using h)
  have p := H.2.2.2.2.2.2.2.2.2.1 l hl x
  simp only [MM,mul_add,add_mul,Finset.sum_add_distrib,c,mul_sub,sub_mul,Finset.sum_sub_distrib,mul_ite,ite_mul,mul_zero,zero_mul,Finset.sum_ite_eq',Finset.sum_ite_mem,Finset.inter_self] at p
  --> p : 0 ≤ ((∑ x_1 ∈ Finset.range 3001, x x_1 * pd l x_1 * x x_1 - if 3000 ∈ Finset.range 3001 then x 3000 * eg l 1500 * x 3000 + x 3000 * (32 / 227) * x 3000 else 0) - ∑ x_1 ∈ Finset.range 3001, if x_1 + 1 ∈ Finset.range 3001 then x x_1 * (2 * eg l (x_1 / 2)) * x (x_1 + 1) else 0) + ∑ k ∈ Finset.range 3, (∑ i ∈ Finset.range 3001, x i * vv l k i) ^ 2
  rw [e 3000,if_pos (by simp),show x 3000=u 1500 by simp [x]] at p
  --> p : 0 ≤ … - (u 1500 * eg l 1500 * u 1500 + u 1500 * (32 / 227) * u 1500) - ∑ i ∈ Finset.range 3000, x i * (2 * eg l (i / 2)) * x (i + 1) + …
  have a := a 1500; have b := (b · 1500)
  --> a : ∑ i ∈ Finset.range (2 * 1500 + 1), x i * pd l i * x i - ∑ i ∈ Finset.range (2 * 1500), … = (1 / (2 * ms 0) - 10) * u 0 ^ 2 + eg l 1500 * u 1500 ^ 2 + ∑ i ∈ Finset.range 1500, …
  --> b : ∀ (x_1 : ℕ), ∑ i ∈ Finset.range (2 * 1500 + 1), x i * vv l x_1 i = ∑ i ∈ Finset.range 1500, ww l x_1 i * (hh i * m i)
  simp only [Nat.reduceMul,Nat.reduceAdd] at a b
  --> a : ∑ i ∈ Finset.range 3001, x i * pd l i * x i - ∑ i ∈ Finset.range 3000, … = …
  --> b : ∀ (x_1 : ℕ), ∑ i ∈ Finset.range 3001, x i * vv l x_1 i = ∑ i ∈ Finset.range 1500, ww l x_1 i * (hh i * m i)
  simp only [b] at p
  --> p : 0 ≤ … + ∑ x ∈ Finset.range 3, (∑ i ∈ Finset.range 1500, ww l x i * (hh i * m i)) ^ 2
  linear_combination p+a
def WW (l k : ℕ) (r : ℝ) := ∑ i∈Finset.range 1500,(Ioc (ms i) (ms (i+1))).indicator (fun _ => ww l k i) r
@[fun_prop] lemma WWm (l k) : Measurable (WW l k) := Finset.measurable_sum _ fun _ _ => measurable_const.indicator measurableSet_Ioc
lemma WWz (H : Facts) (l k) {r} (h : r≤ ms 0 ∨ RR<r) : WW l k r=0 := Finset.sum_eq_zero fun i hi => indicator_of_notMem (by
  --> ⊢ r ∉ Ioc (ms i) (ms (i + 1))
  have hi := Finset.mem_range.1 hi
  --> hi : i < 1500
  rintro ⟨a,b⟩; rcases h with h|h <;> linarith [msm H i.zero_le hi.le,msm H (i:=i+1) hi le_rfl,mse H]) _
lemma WWe (H : Facts) (l k) {i r} (hi : i∈Finset.range 1500) (h : r∈uIoc (ms i) (ms (i+1))) : WW l k r=ww l k i := by
  have a := Finset.mem_range.1 hi
  --> a : i < 1500
  rw [uIoc_of_le (msp H i a).2.1.le] at h
  --> h : r ∈ Ioc (ms i) (ms (i + 1))
  rw [WW,Finset.sum_eq_single_of_mem i hi,indicator_of_mem h]
  --> ⊢ ∀ b ∈ Finset.range 1500, b ≠ i → (Ioc (ms b) (ms (b + 1))).indicator (fun x => ww l k b) r = 0
  intro j hj ne; have b := Finset.mem_range.1 hj
  --> j : ℕ;  hj : j ∈ Finset.range 1500;  ne : j ≠ i;  b : j < 1500
  --> ⊢ (Ioc (ms j) (ms (j + 1))).indicator (fun x => ww l k j) r = 0
  apply indicator_of_notMem; rintro ⟨p,q⟩
  --> p : ms j < r;  q : r ≤ ms (j + 1)  ⊢ False
  rcases ne.lt_or_gt with c|c
  --> c : j < i
  linarith [msm H (i:=j+1) c a.le,h.1]; /-> c : i < j -/ linarith [msm H (i:=i+1) c b.le,h.2]
lemma WWi (H : Facts) (l k) (g : ℝ → ℝ → ℝ) (c : ∀ w,Continuous (g w)) (z : ∀ r,g 0 r=0) : ∫ r in 0..RR,g (WW l k r) r=∑ i∈Finset.range 1500,∫ r in ms i..ms (i+1),g (ww l k i) r := by
  trans ∫ r in ms 0..ms 1500,g (WW l k r) r
  --> ⊢ ∫ (r : ℝ) in 0..RR, g (WW l k r) r = ∫ (r : ℝ) in ms 0..ms 1500, g (WW l k r) r
  · rw [intervalIntegral.integral_of_le RRp.le,intervalIntegral.integral_of_le (msm H (by simp) le_rfl),mse H]
    --> ⊢ ∫ (x : ℝ) in Ioc 0 RR, g (WW l k x) x ∂volume = ∫ (x : ℝ) in Ioc (ms 0) RR, g (WW l k x) x ∂volume
    refine setIntegral_eq_of_subset_of_forall_diff_eq_zero measurableSet_Ioc (Ioc_subset_Ioc_left (msp H 0 (by simp)).1.le) fun r h => ?_
    --> r : ℝ;  h : r ∈ Ioc 0 RR \ Ioc (ms 0) RR  ⊢ g (WW l k r) r = 0
    rw [WWz H l k (.inl (not_lt.1 fun a => h.2 ⟨a,h.1.2⟩)),z]
  --> ⊢ ∫ (r : ℝ) in ms 0..ms 1500, g (WW l k r) r = …
  rw [← intervalIntegral.sum_integral_adjacent_intervals]
  --> ⊢ ∑ k_1 ∈ Finset.range 1500, ∫ (x : ℝ) in ms k_1..ms (k_1 + 1), g (WW l k x) x = …
  · exact Finset.sum_congr rfl fun i hi => intervalIntegral.integral_congr_ae (.of_forall fun r h => by rw [WWe H l k hi h])
  --> ⊢ ∀ k_1 < 1500, IntervalIntegrable (fun r => g (WW l k r) r) volume (ms k_1) (ms (k_1 + 1))
  · exact fun i hi => ((c (ww l k i)).intervalIntegrable _ _).congr fun r h => by simp only [WWe H l k (Finset.mem_range.2 hi) h]
lemma radF (H : Facts) {l} (hl : l<3) (f d : ℝ → ℝ) (D : ∀ x,HasDerivAt f (d x) x) (c : Continuous d) : 0≤(∫ r in 0..RR,rq zz (la l) f d r)+∑ k∈Finset.range 3,(∫ r in 0..RR,WW l k r*(r*f r))^2 := by
  obtain ⟨m,hm⟩ : ∃ m : ℕ → ℝ,∀ i<1500,∫ r in ms i..ms (i+1),r*f r=hh i*m i := ⟨fun i => (∫ r in ms i..ms (i+1),r*f r)/hh i,fun i h => (mul_div_cancel₀ _ (sub_pos.2 (msp H i h).2.1).ne').symm⟩
  obtain ⟨t,z,-⟩ := H.2.2.2.2.2.1
  --> t : ms 0 ≤ 1 / 200;  z : -18.5 ≤ Z 0
  have a := radial D c zzc ms (al l) (be l) kk m (l:=la l) (by unfold la; positivity) (msp H 0 (by simp)).1 t (fun x a b => by unfold zz; linarith [Zm H a]) 1500 fun i h => ⟨(msp H i h).1,(msp H i h).2.1,(msp H i h).2.2,(H.2.2.2.2.2.2.2.1 l hl i h).1,hm i h,linb H hl h⟩
  --> a : (1 / (2 * ms 0) - 10) * (ms 0 * f (ms 0)) ^ 2 - ms 1500 * f (ms 1500) ^ 2 / 2 + ∑ i ∈ Finset.range 1500, (2 * ka (al l i) (be l i) (kk i) (ms (i + 1) - ms i) / (ms (i + 1) - ms i) * ((m i - ms i * f (ms i)) ^ 2 + (ms (i + 1) * f (ms (i + 1)) - m i) ^ 2) + a2 (al l i) (be l i) (kk i) (ms (i + 1) - ms i) * (ms (i + 1) - ms i) * m i ^ 2) ≤ ∫ (r : ℝ) in 0..ms 1500, r ^ 2 / 2 * d r ^ 2 + (r * zz r + la l) * f r ^ 2
  conv at a => rhs; rw [mse H]
  --> a : … ≤ ∫ (r : ℝ) in 0..RR, …
  refine (matQ H hl (fun i => ms i*f (ms i)) m).trans (add_le_add (le_trans (le_of_eq ?_) a) (le_of_eq ?_))
  · refine congrArg₂ _ (by rw [mse H,RR]; ring) (Finset.sum_congr rfl fun i h => ?_)
    --> i : ℕ;  h : i ∈ Finset.range 1500
    --> ⊢ eg l i * ((m i - ms i * f (ms i)) ^ 2 + (ms (i + 1) * f (ms (i + 1)) - m i) ^ 2) + A2 l i * hh i * m i ^ 2 = 2 * ka (al l i) (be l i) (kk i) (ms (i + 1) - ms i) / (ms (i + 1) - ms i) * ((m i - ms i * f (ms i)) ^ 2 + (ms (i + 1) * f (ms (i + 1)) - m i) ^ 2) + a2 (al l i) (be l i) (kk i) (ms (i + 1) - ms i) * (ms (i + 1) - ms i) * m i ^ 2
    rw [eg,if_pos (Finset.mem_range.1 h)]; /-> ⊢ 2 * KA l i / hh i * … + A2 l i * hh i * m i ^ 2 = … -/ rfl
  --> ⊢ ∑ k ∈ Finset.range 3, (∑ i ∈ Finset.range 1500, ww l k i * (hh i * m i)) ^ 2 = …
  · refine Finset.sum_congr rfl fun k _ => congrArg (·^2) ?_
    --> k : ℕ;  x✝ : k ∈ Finset.range 3
    --> ⊢ ∑ i ∈ Finset.range 1500, ww l k i * (hh i * m i) = ∫ (r : ℝ) in 0..RR, WW l k r * (r * f r)
    rw [WWi H l k (fun w r => w*(r*f r)) (by have := dcont D; fun_prop) (by simp)]
    --> ⊢ … = ∑ i ∈ Finset.range 1500, ∫ (r : ℝ) in ms i..ms (i + 1), ww l k i * (r * f r)
    exact Finset.sum_congr rfl fun i h => by rw [intervalIntegral.integral_const_mul,hm i (Finset.mem_range.1 h)]
def un (x : Space) := ‖x‖⁻¹•x
@[fun_prop] lemma unm : Measurable un := by unfold un; fun_prop
lemma un1 (x) : ‖un x‖≤1 := by simp [un,norm_smul,inv_mul_le_one]
lemma uns {r : ℝ} {w : Space} (h : 0<r) (hw : ‖w‖=1) : un (r•w)=w := by simp [un,nsm h hw,smul_smul,h.ne']
def cY (m) := √(gg m/(4*π))
lemma cY2 (m) : cY m^2=gg m/(4*π) := sq_sqrt (by have := ggp m; /-> this : 0 < gg m  ⊢ 0 ≤ gg m / (4 * π) -/ positivity)
def w3 (m : Fin 4) (k : ℕ) (x : Space) := WW (ll m) k ‖x‖/‖x‖*(cY m*Y m (un x))
lemma w3L (H : Facts) (m k) : MemLp (w3 m k) 2 := by
  obtain ⟨C,c⟩ := (isCompact_closedBall (0:Space) 1).exists_bound_of_continuousOn ((Yc m).const_mul (cY m)).continuousOn
  --> C : ℝ;  c : ∀ x ∈ Metric.closedBall 0 1, ‖cY m * Y m x‖ ≤ C
  have p := (msp H 0 (by simp)).1
  --> p : 0 < ms 0
  refine (bcs RR fun x h => by simp [w3,WWz H _ _ (.inr h)]).memLp_of_bound (C:=(∑ i∈Finset.range 1500,‖ww (ll m) k i‖)/ms 0*C) (Measurable.aestronglyMeasurable (by unfold w3; fun_prop)) (.of_forall fun x => ?_)
  --> x : Space  ⊢ ‖w3 m k x‖ ≤ (∑ i ∈ Finset.range 1500, ‖ww (ll m) k i‖) / ms 0 * C
  have c := c (un x) (by simpa using un1 x)
  --> c : ‖cY m * Y m (un x)‖ ≤ C
  have := (norm_nonneg _).trans c
  --> this : 0 ≤ C
  rcases le_total ‖x‖ (ms 0) with h|h
  --> h : ‖x‖ ≤ ms 0
  · rw [w3,WWz H _ _ (.inl h),zero_div,zero_mul,norm_zero]; /-> ⊢ 0 ≤ (∑ i ∈ Finset.range 1500, ‖ww (ll m) k i‖) / ms 0 * C -/ positivity
  --> h : ms 0 ≤ ‖x‖
  rw [w3,norm_mul,norm_div,norm_norm]; gcongr
  --> ⊢ ‖WW (ll m) k ‖x‖‖ ≤ ∑ i ∈ Finset.range 1500, ‖ww (ll m) k i‖
  exact norm_sum_le_of_le _ fun i _ => norm_indicator_le_norm_self _ _
lemma w3N (H : Facts) (m k) : ∫ x,w3 m k x^2=∑ i∈Finset.range 1500,ww (ll m) k i^2*hh i := by
  rw [polarR RRp.le (w3L H m k).integrable_sq (g:=fun r => WW (ll m) k r^2) (fun x h => by simp [w3,WWz H _ _ (.inr h)]),WWi H _ k (fun w _ => w^2) (by fun_prop) (by simp)]
  --> ⊢ ∑ i ∈ Finset.range 1500, ∫ (r : ℝ) in ms i..ms (i + 1), ww (ll m) k i ^ 2 = …
  · simp [hh,mul_comm]
  --> ⊢ ∀ (r : ℝ), 0 < r → r < RR → (4 * π * r ^ 2 * S fun w => w3 m k (r • w) ^ 2) = WW (ll m) k r ^ 2
  intro r h _
  --> r : ℝ;  h : 0 < r;  a✝ : r < RR
  rw [Sc (g:=fun w => (WW (ll m) k r/r)^2*cY m^2*(Y m w*Y m w)) fun w hw => by rw [w3,nsm h hw,uns h hw]; ring,Smul,← NN,YY,if_pos rfl,cY2]
  --> ⊢ 4 * π * r ^ 2 * ((WW (ll m) k r / r) ^ 2 * (gg m / (4 * π)) * (1 / gg m)) = WW (ll m) k r ^ 2
  have := ggp m; /-> this : 0 < gg m -/ field_simp
def ax (T N : ℝ) (x : Space) := if ‖x‖≤RR then T+zz ‖x‖*N/‖x‖ else 0
lemma axI {α} [MeasureSpace α] {T N : α → ℝ} {p : α → Space} (m : Measurable p) (a : Integrable T) (b : Integrable fun x => zz ‖p x‖*N x/‖p x‖) : Integrable fun x => ax (T x) (N x) (p x) := by
  refine ((a.add b).indicator (measurableSet_le m.norm (measurable_const (a:=RR)))).congr (.of_forall fun x => ?_)
  --> x : α
  --> ⊢ {a | ‖p a‖ ≤ RR}.indicator (T + fun x => zz ‖p x‖ * N x / ‖p x‖) x = (fun x => ax (T x) (N x) (p x)) x
  simp [ax,indicator]
lemma atom (H : Facts) {f : Space → ℝ} (h : Sm f) (cs : HasCompactSupport f) : 0≤(∫ x,ax (gr f x) (f x^2) x)+∑ m,∑ k∈Finset.range 3,(∫ x,w3 m k x*f x)^2 := by
  have c := h.continuous_fderiv (by simp)
  --> c : Continuous (fderiv ℝ f)
  have c' := h.continuous
  --> c' : Continuous f
  have a := angular RRp.le zzc (fun f d D c => by
    --> h : ContDiff ℝ (↑⊤) f✝;  cs : HasCompactSupport f✝;  c✝ : Continuous (fderiv ℝ f✝)
    --> c' : Continuous f✝;  f d : ℝ → ℝ;  D : ∀ (r : ℝ), HasDerivAt f (d r) r;  c : Continuous d
    --> ⊢ 0 ≤ ∫ (r : ℝ) in 0..RR, rq zz 3 f d r
    have := radF H (l:=2) (by simp) f d D c
    --> this : 0 ≤ (∫ (r : ℝ) in 0..RR, rq zz (la 2) f d r) + ∑ k ∈ Finset.range 3, (∫ (r : ℝ) in 0..RR, WW 2 k r * (r * f r)) ^ 2
    rw [Finset.sum_eq_zero,show la 2=3 by norm_num [la],add_zero] at this; /-> this : 0 ≤ ∫ (r : ℝ) in 0..RR, rq zz 3 f d r -/ exact this
    --> ⊢ ∀ x ∈ Finset.range 3, (∫ (r : ℝ) in 0..RR, WW 2 x r * (r * f r)) ^ 2 = 0
    intro k hk
    --> k : ℕ;  hk : k ∈ Finset.range 3  ⊢ (∫ (r : ℝ) in 0..RR, WW 2 k r * (r * f r)) ^ 2 = 0
    have z (r) : WW 2 k r=0 := Finset.sum_eq_zero fun i hi => by simp [H.2.2.2.2.2.2.2.2.1 k (Finset.mem_range.1 hk) i (Finset.mem_range.1 hi)]
    simp [z]) h
  --> a : ∑ m, gg m * ∫ (r : ℝ) in 0..RR, rq zz (↑(ll m)) (fun r => NN (fun w => f (r • w)) (Y m)) (fun r => NN (fun w => (fderiv ℝ f (r • w)) w) (Y m)) r ≤ ∫ (r : ℝ) in 0..RR, (r ^ 2 * S fun w => gr f (r • w)) + r * zz r * S fun w => f (r • w) ^ 2
  have i1 : Integrable (gr f) := integrable_finset_sum _ fun k _ => ((c.clm_apply continuous_const).memLp_of_hasCompactSupport (cs.fderiv_apply ℝ _)).integrable_sq.div_const _
  have i2 := int1c (f:=fun x => zz ‖x‖*f x^2) (by fun_prop) (cs2 cs).mul_left 0
  --> i2 : Integrable (fun x => zz ‖x‖ * f x ^ 2 / ‖x - 0‖) volume
  simp only [sub_zero] at i2
  --> i2 : Integrable (fun x => zz ‖x‖ * f x ^ 2 / ‖x‖) volume
  rw [polarR RRp.le (axI measurable_id' i1 i2) (g:=fun r => 4*π*(r^2*S (fun w => gr f (r•w))+r*zz r*S (fun w => f (r•w)^2))) (fun x h => if_neg h.not_ge) fun r p q => by
    --> r : ℝ;  p : 0 < r;  q : r < RR
    --> ⊢ (4 * π * r ^ 2 * S fun w => ax (gr f (r • w)) (f (r • w) ^ 2) (r • w)) = 4 * π * ((r ^ 2 * S fun w => gr f (r • w)) + r * zz r * S fun w => f (r • w) ^ 2)
    rw [Sc (g:=fun w => gr f (r•w)+zz r/r*f (r•w)^2) fun w hw => by rw [ax,nsm p hw,if_pos q.le]; ring,Sadd (by unfold gr; fun_prop) (by fun_prop),Smul]; field_simp,intervalIntegral.integral_const_mul]
  --> ⊢ 0 ≤ (4 * π * ∫ (x : ℝ) in 0..RR, (x ^ 2 * S fun w => gr f (x • w)) + x * zz x * S fun w => f (x • w) ^ 2) + …
  grw [← a]
  --> ⊢ 0 ≤ (4 * π * ∑ m, gg m * ∫ (r : ℝ) in 0..RR, rq zz (↑(ll m)) (fun r => NN (fun w => f (r • w)) (Y m)) (fun r => NN (fun w => (fderiv ℝ f (r • w)) w) (Y m)) r) + …
  rw [Finset.mul_sum,← Finset.sum_add_distrib]
  --> ⊢ 0 ≤ ∑ x, (4 * π * (gg x * ∫ (r : ℝ) in 0..RR, rq zz (↑(ll x)) (fun r => NN (fun w => f (r • w)) (Y x)) (fun r => NN (fun w => (fderiv ℝ f (r • w)) w) (Y x)) r) + ∑ k ∈ Finset.range 3, (∫ (x_1 : Space), w3 x k x_1 * f x_1) ^ 2)
  refine Finset.sum_nonneg fun m _ => ?_
  --> m : Fin 4;  x✝ : m ∈ Finset.univ
  --> ⊢ 0 ≤ 4 * π * (gg m * ∫ (r : ℝ) in 0..RR, rq zz (↑(ll m)) (fun r => NN (fun w => f (r • w)) (Y m)) (fun r => NN (fun w => (fderiv ℝ f (r • w)) w) (Y m)) r) + ∑ k ∈ Finset.range 3, (∫ (x : Space), w3 m k x * f x) ^ 2
  have b := radF H (l:=ll m) (by unfold ll; split_ifs <;> simp) _ _ (fun r => Sder (fun r w => (radD h r w).mul_const (Y m w)) r (by fun_prop) (by fun_prop)) (by fun_prop)
  --> b : 0 ≤ (∫ (r : ℝ) in 0..RR, rq zz (la (ll m)) (fun r => S fun w => f (r • w) * Y m w) (fun r => S fun w => (fderiv ℝ f (r • w)) w * Y m w) r) + ∑ k ∈ Finset.range 3, (∫ (r : ℝ) in 0..RR, WW (ll m) k r * (r * S fun w => f (r • w) * Y m w)) ^ 2
  rw [show la (ll m)=ll m by unfold ll; split_ifs <;> norm_num [la]] at b
  --> b : 0 ≤ (∫ (r : ℝ) in 0..RR, rq zz (↑(ll m)) … … r) + …
  have e (k) : ∫ x,w3 m k x*f x=4*π*cY m*∫ r in 0..RR,WW (ll m) k r*(r*S fun w => f (r•w)*Y m w) := by
    rw [← intervalIntegral.integral_const_mul]
    --> ⊢ ∫ (x : Space), w3 m k x * f x = ∫ (x : ℝ) in 0..RR, 4 * π * cY m * (WW (ll m) k x * (x * S fun w => f (x • w) * Y m w))
    refine polarR (f:=fun x => w3 m k x*f x) RRp.le ((w3L H m k).integrable_mul (c'.memLp_of_hasCompactSupport (p:=2) cs)) (fun x h => by simp [w3,WWz H _ _ (.inr h)]) fun r p _ => ?_
    --> r : ℝ;  p : 0 < r;  x✝ : r < RR
    --> ⊢ (4 * π * r ^ 2 * S fun w => w3 m k (r • w) * f (r • w)) = 4 * π * cY m * (WW (ll m) k r * (r * S fun w => f (r • w) * Y m w))
    rw [Sc (g:=fun w => WW (ll m) k r/r*cY m*(f (r•w)*Y m w)) fun w hw => by rw [w3,nsm p hw,uns p hw]; ring,Smul]; /-> ⊢ 4 * π * r ^ 2 * (WW (ll m) k r / r * cY m * S fun w => f (r • w) * Y m w) = … -/ field_simp
  simp only [e,mul_pow,← Finset.mul_sum,cY2,NN]
  --> ⊢ 0 ≤ 4 * π * (gg m * ∫ (r : ℝ) in 0..RR, rq zz (↑(ll m)) (fun r => S fun x => f (r • x) * Y m x) (fun r => S fun x => (fderiv ℝ f (r • x)) x * Y m x) r) + 4 ^ 2 * π ^ 2 * (gg m / (4 * π)) * ∑ i ∈ Finset.range 3, (∫ (r : ℝ) in 0..RR, WW (ll m) i r * (r * S fun w => f (r • w) * Y m w)) ^ 2
  refine (mul_nonneg (show 0≤4*π*gg m by have := ggp m; positivity) b).trans_eq ?_
  --> ⊢ 4 * π * gg m * ((∫ (r : ℝ) in 0..RR, rq zz (↑(ll m)) (fun r => S fun w => f (r • w) * Y m w) (fun r => S fun w => (fderiv ℝ f (r • w)) w * Y m w) r) + ∑ k ∈ Finset.range 3, (∫ (r : ℝ) in 0..RR, WW (ll m) k r * (r * S fun w => f (r • w) * Y m w)) ^ 2) = …
  field_simp
lemma atomN (H : Facts) {n u} {ψ : Cf (n+1) → ℝ} (h : Sm ψ) (cs : HasCompactSupport ψ) (N : ∫ x,ψ x^2=1) (P : Pauli u ψ) (c : Space) : Integrable (fun x => ∑ i,ax (kin ψ i x) (ψ x^2) (x i-c)) ∧ -2*(wn 0+3*wn 1)≤∫ x,∑ i,ax (kin ψ i x) (ψ x^2) (x i-c) := by
  have c' := h.continuous
  --> c' : Continuous ψ
  have I (i) : Integrable fun x => ax (kin ψ i x) (ψ x^2) (x i-c) := axI (by fun_prop) (kinI h cs i) (intNa (f:=fun x => zz ‖x i-c‖*ψ x^2) (by fun_prop) (cs2 cs).mul_left i c)
  refine ⟨integrable_finset_sum _ fun i _ => I i,?_⟩
  --> ⊢ -2 * (wn 0 + 3 * wn 1) ≤ ∫ (x : Cf (n + 1)), ∑ i, ax (kin ψ i x) (ψ x ^ 2) (x i - c)
  have M : MemLp ψ 2 := c'.memLp_of_hasCompactSupport cs
  have W (m k) : MemLp (fun y => w3 m k (y-c)) 2 := (w3L H m k).comp_measurePreserving (measurePreserving_sub_right _ c)
  have a (i) : 0≤(∫ x,ax (kin ψ i x) (ψ x^2) (x i-c))+∑ m,∑ k∈Finset.range 3,∫ x,occ (fun y => w3 m k (y-c)) ψ i x := by
    have o (m k) := (pauli (W m k) M N).1 i
    --> o : ∀ (m : Fin 4) (k : ℕ), Integrable (occ (fun y => w3 m k (y - c)) ψ i) volume
    have o2 (m) := integrable_finset_sum (Finset.range 3) fun k _ => o m k
    --> o2 : ∀ (m : Fin 4), Integrable (fun a => ∑ i_1 ∈ Finset.range 3, occ (fun y => w3 m i_1 (y - c)) ψ i a) volume
    simp only [← integral_finset_sum _ fun k _ => o _ k]
    --> ⊢ 0 ≤ … + ∑ x, ∫ (a : Cf n), ∑ i_1 ∈ Finset.range 3, occ (fun y => w3 x i_1 (y - c)) ψ i a ∂volume
    rw [← integral_finset_sum _ fun m _ => o2 m,ins2 i (I i),← integral_add ((insI i).2 (I i)).integral_prod_right (integrable_finset_sum _ fun m _ => o2 m)]
    --> ⊢ 0 ≤ ∫ (a : Cf n), (∫ (x : Space), ax (kin ψ i (i.insertNth (x, a).1 (x, a).2)) (ψ (i.insertNth (x, a).1 (x, a).2) ^ 2) (i.insertNth (x, a).1 (x, a).2 i - c)) + ∑ i_1, ∑ i_2 ∈ Finset.range 3, occ (fun y => w3 i_1 i_2 (y - c)) ψ i a
    refine integral_nonneg fun x => ?_
    --> x : Cf n
    --> ⊢ 0 x ≤ (∫ (x_1 : Space), ax (kin ψ i (i.insertNth (x_1, x).1 (x_1, x).2)) (ψ (i.insertNth (x_1, x).1 (x_1, x).2) ^ 2) (i.insertNth (x_1, x).1 (x_1, x).2 i - c)) + ∑ i_1, ∑ i_2 ∈ Finset.range 3, occ (fun y => w3 i_1 i_2 (y - c)) ψ i x
    let f (y : Space) := ψ (Function.update (i.insertNth 0 x) i (y+c))
    have fs : Sm f := h.comp ((contDiff_update _ _ _).comp (by fun_prop))
    obtain ⟨R,r⟩ := csb cs
    --> R : ℝ;  r : ∀ (x : Cf (n + 1)), R < ‖x‖ → ψ x = 0
    have := atom H fs (bcs (R+‖c‖) fun y l => r _ (lt_of_lt_of_le (by rw [Function.update_self]; linarith [norm_le_add_norm_add y c]) (norm_le_pi_norm _ i)))
    --> this : 0 ≤ (∫ (x : Space), ax (gr f x) (f x ^ 2) x) + ∑ m, ∑ k ∈ Finset.range 3, (∫ (x : Space), w3 m k x * f x) ^ 2
    have g (y) : gr f y=kin ψ i (i.insertNth (y+c) x) := by
      have d0 := (hasFDerivAt_update (𝕜:=ℝ) (i.insertNth 0 x : Cf (n+1)) (i:=i) (y+c)).comp y ((hasFDerivAt_id (𝕜:=ℝ) y).add_const c)
      --> d0 : HasFDerivAt (Function.update (i.insertNth 0 x) i ∘ fun x => id x + c) (ContinuousLinearMap.pi (Pi.single i (ContinuousLinearMap.id ℝ Space)) ∘SL ContinuousLinearMap.id ℝ Space) y
      have d1 := (fd h _).comp y d0
      --> d1 : HasFDerivAt (ψ ∘ Function.update (i.insertNth 0 x) i ∘ fun x => id x + c) (fderiv ℝ ψ ((Function.update (i.insertNth 0 x) i ∘ fun x => id x + c) y) ∘SL ContinuousLinearMap.pi (Pi.single i (ContinuousLinearMap.id ℝ Space)) ∘SL ContinuousLinearMap.id ℝ Space) y
      have d : HasFDerivAt f _ y := d1
      --> d : HasFDerivAt f (fderiv ℝ ψ ((Function.update (i.insertNth 0 x) i ∘ fun x => id x + c) y) ∘SL ContinuousLinearMap.pi (Pi.single i (ContinuousLinearMap.id ℝ Space)) ∘SL ContinuousLinearMap.id ℝ Space) y
      simp [gr,kin,d.fderiv,ee]
      --> ⊢ ∑ x_1, ((fderiv ℝ ψ (i.insertNth (y + c) x)) fun i_1 => (Pi.single i (ContinuousLinearMap.id ℝ Space) i_1) (EuclideanSpace.single x_1 1)) ^ 2 / 2 = ∑ k, (fderiv ℝ ψ (i.insertNth (y + c) x)) (Pi.single i (EuclideanSpace.single k 1)) ^ 2 / 2
      congr! 4; funext j; /-> x✝ : Fin 3;  a✝ : x✝ ∈ Finset.univ;  j : Fin (n + 1)  ⊢ (Pi.single i (ContinuousLinearMap.id ℝ Space) j) (EuclideanSpace.single x✝ 1) = Pi.single i (EuclideanSpace.single x✝ 1) j -/ by_cases e : j=i <;> simp [e,Pi.single_apply]
    simp only [g] at this
    --> this : 0 ≤ (∫ (x_1 : Space), ax (kin ψ i (i.insertNth (x_1 + c) x)) (f x_1 ^ 2) x_1) + …
    refine this.trans_eq ?_
    --> ⊢ (∫ (x_1 : Space), ax (kin ψ i (i.insertNth (x_1 + c) x)) (f x_1 ^ 2) x_1) + ∑ m, ∑ k ∈ Finset.range 3, (∫ (x : Space), w3 m k x * f x) ^ 2 = …
    dsimp only [occ]; congr 1
    --> ⊢ ∫ (x_1 : Space), … = ∫ (x_1 : Space), ax (kin ψ i (i.insertNth x_1 x)) (ψ (i.insertNth x_1 x) ^ 2) (i.insertNth x_1 x i - c)
    · symm; rw [← integral_add_right_eq_self _ c]; /-> ⊢ ∫ (x_1 : Space), ax (kin ψ i (i.insertNth (x_1 + c) x)) (ψ (i.insertNth (x_1 + c) x) ^ 2) (i.insertNth (x_1 + c) x i - c) ∂volume = … -/ simp [f]
    --> ⊢ … = ∑ i_1, ∑ i_2 ∈ Finset.range 3, (∫ (y : Space), w3 i_1 i_2 (y - c) * ψ (i.insertNth y x)) ^ 2
    · congr! 3; symm; rw [← integral_add_right_eq_self _ c]; /-> x✝¹ : Fin 4;  a✝¹ : x✝¹ ∈ Finset.univ;  a✝ : x✝ ∈ Finset.range 3  ⊢ ∫ (x_1 : Space), w3 x✝¹ x✝ (x_1 + c - c) * ψ (i.insertNth (x_1 + c) x) ∂volume = ∫ (x : Space), w3 x✝¹ x✝ x * f x -/ simp [f]
  have b (m) : ∑ i,∑ k∈Finset.range 3,∫ x,occ (fun y => w3 m k (y-c)) ψ i x≤2*wn (ll m) := by
    rw [Finset.sum_comm,wn,Finset.mul_sum]
    --> ⊢ ∑ y ∈ Finset.range 3, ∑ x, ∫ (x_1 : Cf n), occ (fun y_1 => w3 m y (y_1 - c)) ψ x x_1 ≤ ∑ i ∈ Finset.range 3, 2 * ∑ i_1 ∈ Finset.range 1500, ww (ll m) i i_1 ^ 2 * hh i_1
    refine Finset.sum_le_sum fun k _ => (pauli2 (W m k) M N P).trans_eq ?_
    --> k : ℕ;  x✝ : k ∈ Finset.range 3
    --> ⊢ 2 * ∫ (y : Space), w3 m k (y - c) ^ 2 = 2 * ∑ i ∈ Finset.range 1500, ww (ll m) k i ^ 2 * hh i
    rw [integral_sub_right_eq_self (w3 m k ·^2),w3N H]
  have a := Finset.sum_nonneg (s:=.univ) fun i _ => a i
  --> a : 0 ≤ ∑ i, (… + …)
  have b := Finset.sum_le_sum (s:=.univ) fun i _ => b i
  --> b : ∑ i, ∑ i_1, ∑ k ∈ Finset.range 3, ∫ (x : Cf n), occ (fun y => w3 i k (y - c)) ψ i_1 x ≤ ∑ i, 2 * wn (ll i)
  rw [Finset.sum_add_distrib] at a
  --> a : 0 ≤ (∑ x, ∫ (x_1 : Cf (n + 1)), ax (kin ψ x x_1) (ψ x_1 ^ 2) (x_1 x - c)) + ∑ x, ∑ m, ∑ k ∈ Finset.range 3, ∫ (x_1 : Cf n), occ (fun y => w3 m k (y - c)) ψ x x_1
  rw [Finset.sum_comm] at b
  --> b : ∑ y, ∑ x, ∑ k ∈ Finset.range 3, ∫ (x_1 : Cf n), occ (fun y => w3 x k (y - c)) ψ y x_1 ≤ ∑ i, 2 * wn (ll i)
  conv at b => rhs; simp [Fin.sum_univ_four,ll]
  --> b : … ≤ 2 * wn 0 + 2 * wn 1 + 2 * wn 1 + 2 * wn 1
  rw [integral_finset_sum _ fun i _ => I i]; /-> ⊢ -2 * (wn 0 + 3 * wn 1) ≤ ∑ i, ∫ (a : Cf (n + 1)), ax (kin ψ i a) (ψ a ^ 2) (a i - c) -/ linarith
def VV (a : ℝ) (x : Space) := ∑ j∈Finset.range 300,sc j*UU a (sb j) x-18*(1/‖x‖)
lemma cloud (H : Facts) (x : Space) (n : ∀ A,x≠nc A) : ∃ a>0,∀ T N:ℝ,0≤T → 0≤N → ∑ A,ax T N (x-nc A)≤T+(∑ A,VV a (x-nc A)-3/5/a-mu)*N := by
  have zm := Zm H
  --> zm : Monotone Z
  obtain ⟨-,s,t,⟨u,v⟩,g,⟨-,-,-,m⟩,-⟩ := H
  --> s : ∀ j < 300, 0 ≤ sc j ∧ 0 < sb j ∧ sb j ≤ sB;  t : ∑ j ∈ Finset.range 300, sc j = 18
  --> u : sB < 227 / 64;  v : mu ≤ -(3 / 5 / (227 / 64 - sB))
  --> g : ∀ i < 400000, 0 < ca i ∧ ca i + sB + gd (i + 1) ≤ 7.1 ∧ Z (gd (i + 1)) - 5 * gd i + 18 + 3 / 5 / ca i * gd (i + 1) + mu * gd i ≤ ∑ j ∈ Finset.range 300, sc j * Q (ca i) (sb j) (gd i)
  --> m : mu ≤ 0
  have far {a y} (p : 0<a) (l : a+sB≤‖y‖) : VV a y=0 := by
    rw [VV,Finset.sum_congr rfl (g:=fun j => sc j*‖y‖⁻¹),← Finset.sum_mul,t]; /-> ⊢ 18 * ‖y‖⁻¹ - 18 * (1 / ‖y‖) = 0 -/ simp
    --> ⊢ ∀ x ∈ Finset.range 300, sc x * UU a (sb x) y = sc x * ‖y‖⁻¹
    intro j h; have s := s j (Finset.mem_range.1 h); /-> j : ℕ;  h : j ∈ Finset.range 300;  s : 0 ≤ sc j ∧ 0 < sb j ∧ sb j ≤ sB  ⊢ sc j * UU a (sb j) y = sc j * ‖y‖⁻¹ -/ rw [UUfar p s.2.1 (by linarith [s.2.2])]
  have R : RR=227/64 := rfl
  by_cases h : ∃ A,‖x-nc A‖≤RR
  --> h : ∃ A, ‖x - nc A‖ ≤ RR
  · obtain ⟨A,h⟩ := h
    --> A : Fin 13;  h : ‖x - nc A‖ ≤ RR
    obtain ⟨i,hi,p,q⟩ := cover gd (n:=400000) (x:=‖x-nc A‖) (by simp) (by simp [gd]) (by simpa [gd,RR] using h)
    --> i : ℕ;  hi : i < 400000;  p : gd i ≤ ‖x - nc A‖;  q : ‖x - nc A‖ ≤ gd (i + 1)
    obtain ⟨a,b,c⟩ := g i hi
    --> a : 0 < ca i;  b : ca i + sB + gd (i + 1) ≤ 7.1
    --> c : Z (gd (i + 1)) - 5 * gd i + 18 + 3 / 5 / ca i * gd (i + 1) + mu * gd i ≤ ∑ j ∈ Finset.range 300, sc j * Q (ca i) (sb j) (gd i)
    refine ⟨ca i,a,fun T N _ hN => ?_⟩
    --> T N : ℝ;  x✝ : 0 ≤ T;  hN : 0 ≤ N
    --> ⊢ ∑ A, ax T N (x - nc A) ≤ T + (∑ A, VV (ca i) (x - nc A) - 3 / 5 / ca i - mu) * N
    rw [Fintype.sum_eq_single (f:=fun B => ax T N (x-nc B)) A fun B k => if_neg (by linarith [ncx x k]),Fintype.sum_eq_single (f:=fun B => VV (ca i) (x-nc B)) A fun B k => far a (by linarith [ncx x k]),ax,if_pos h,mul_div_right_comm]
    --> ⊢ T + zz ‖x - nc A‖ / ‖x - nc A‖ * N ≤ T + (VV (ca i) (x - nc A) - 3 / 5 / ca i - mu) * N
    gcongr
    --> ⊢ zz ‖x - nc A‖ / ‖x - nc A‖ ≤ VV (ca i) (x - nc A) - 3 / 5 / ca i - mu
    have n := sub_ne_zero.2 (n A); generalize x-nc A=y at *
    --> y : Space;  h : ‖y‖ ≤ RR;  p : gd i ≤ ‖y‖;  q : ‖y‖ ≤ gd (i + 1);  n : y ≠ 0
    --> ⊢ zz ‖y‖ / ‖y‖ ≤ VV (ca i) y - 3 / 5 / ca i - mu
    have y0 := norm_pos_iff.2 n
    --> y0 : 0 < ‖y‖
    have k : ∑ j∈Finset.range 300,sc j*Q (ca i) (sb j) (gd i)≤‖y‖*∑ j∈Finset.range 300,sc j*UU (ca i) (sb j) y := by
      rw [Finset.mul_sum]; refine Finset.sum_le_sum fun j h => ?_
      --> j : ℕ;  h : j ∈ Finset.range 300  ⊢ sc j * Q (ca i) (sb j) (gd i) ≤ ‖y‖ * (sc j * UU (ca i) (sb j) y)
      have s := s j (Finset.mem_range.1 h)
      --> s : 0 ≤ sc j ∧ 0 < sb j ∧ sb j ≤ sB
      rw [mul_left_comm]; /-> ⊢ sc j * Q (ca i) (sb j) (gd i) ≤ sc j * (‖y‖ * UU (ca i) (sb j) y) -/ exact mul_le_mul_of_nonneg_left (UUge a s.2.1 (by unfold gd; positivity) p n) s.1
    rw [div_le_iff₀ y0,VV,zz]
    --> ⊢ Z ‖y‖ - 5 * ‖y‖ ≤ (∑ j ∈ Finset.range 300, sc j * UU (ca i) (sb j) y - 18 * (1 / ‖y‖) - 3 / 5 / ca i - mu) * ‖y‖
    linarith [zm q,mul_one_div_cancel y0.ne',mul_le_mul_of_nonpos_left p m,mul_le_mul_of_nonneg_left q (show 0≤3/5/ca i by positivity)]
  --> h : ¬∃ A, ‖x - nc A‖ ≤ RR
  · simp only [not_exists] at h
    --> h : ∀ (x_1 : Fin 13), ¬‖x - nc x_1‖ ≤ RR
    refine ⟨227/64-sB,sub_pos.2 u,fun T N _ hN => ?_⟩
    --> T N : ℝ;  x✝ : 0 ≤ T;  hN : 0 ≤ N
    --> ⊢ ∑ A, ax T N (x - nc A) ≤ T + (∑ A, VV (227 / 64 - sB) (x - nc A) - 3 / 5 / (227 / 64 - sB) - mu) * N
    simp only [ax,h,if_false,Finset.sum_const_zero]
    --> ⊢ 0 ≤ T + (∑ A, VV (227 / 64 - sB) (x - nc A) - 3 / 5 / (227 / 64 - sB) - mu) * N
    rw [Finset.sum_eq_zero fun A _ => far (sub_pos.2 u) (by linarith [not_le.1 (h A)])]; /-> ⊢ 0 ≤ T + (0 - 3 / 5 / (227 / 64 - sB) - mu) * N -/ nlinarith
lemma ons (H : Facts) {n} (x : Cf n) (ne : ∀ i j,i≠j → x i≠x j) (a : Fin n → ℝ) (p : ∀ i,0<a i) : ∑ i,(∑ A,VV (a i) (x i-nc A)-3/5/a i)-13/2*DS≤(molecule n 117 nuclei).potential x := by
  have s (j : Fin 300) := H.2.1 j j.2
  --> s : ∀ (j : Fin 300), 0 ≤ sc ↑j ∧ 0 < sb ↑j ∧ sb ↑j ≤ sB
  have k := onsG (fun i => bl (x i) (a i)) (fun q : Fin 13 × Fin 300 => sh (nc q.1) (sb q.2)) (fun q => sc q.2) (fun i j => 1/‖x i-x j‖+if i=j then 2*(3/5/a i) else 0) (fun q r => 1/‖nc q.1-nc r.1‖+if q.1=r.1 then 1/max (sb q.2) (sb r.2) else 0) (fun i q => UU (a i) (sb q.2) (x i-nc q.1)) (fun q => (s _).1) (fun i j => by have := p i; positivity) (fun q r => by have := (s q.2).2.1; positivity) (fun i _ => UUp (p i) _ _) (fun i j => by
    --> i j : Fin n
    --> ⊢ II (bl (x i) (a i)) (bl (x j) (a j)) ≤ oR (1 / ‖x i - x j‖ + if i = j then 2 * (3 / 5 / a i) else 0)
    split_ifs with e
    --> e : i = j  ⊢ II (bl (x i) (a i)) (bl (x j) (a j)) ≤ oR (1 / ‖x i - x j‖ + 2 * (3 / 5 / a i))
    · subst e; rw [blbl (p i)]; apply ENNReal.ofReal_le_ofReal; apply le_of_eq; simp; /-> ⊢ 6 / 5 / a i = 2 * (3 / 5 / a i) -/ ring
    --> e : ¬i = j  ⊢ II (bl (x i) (a i)) (bl (x j) (a j)) ≤ oR (1 / ‖x i - x j‖ + 0)
    · rw [add_zero]; exact IIle (blS (p _) _) (blS (p _) _) (ne _ _ e)) (fun q r => by
    --> q r : Fin 13 × Fin 300
    --> ⊢ II (sh (nc q.1) (sb ↑q.2)) (sh (nc r.1) (sb ↑r.2)) ≤ oR (1 / ‖nc q.1 - nc r.1‖ + if q.1 = r.1 then 1 / max (sb ↑q.2) (sb ↑r.2) else 0)
    split_ifs with e
    --> e : q.1 = r.1
    --> ⊢ II (sh (nc q.1) (sb ↑q.2)) (sh (nc r.1) (sb ↑r.2)) ≤ oR (1 / ‖nc q.1 - nc r.1‖ + 1 / max (sb ↑q.2) (sb ↑r.2))
    · rw [e,shsh (s _).2.1 (s _).2.1]; /-> ⊢ oR (1 / max (sb ↑q.2) (sb ↑r.2)) ≤ oR (1 / ‖nc r.1 - nc r.1‖ + 1 / max (sb ↑q.2) (sb ↑r.2)) -/ simp
    --> e : ¬q.1 = r.1  ⊢ II (sh (nc q.1) (sb ↑q.2)) (sh (nc r.1) (sb ↑r.2)) ≤ oR (1 / ‖nc q.1 - nc r.1‖ + 0)
    · rw [add_zero]; exact IIle (shS (s _).2.1 _) (shS (s _).2.1 _) (norm_sub_pos_iff.1 (by linarith [ncd _ _ e]))) (fun i _ => blsh (p i) _ _ _)
  --> k : 2 * ∑ i, ∑ j, sc ↑j.2 * UU (a i) (sb ↑j.2) (x i - nc j.1) ≤ ∑ i, ∑ j, (1 / ‖x i - x j‖ + if i = j then 2 * (3 / 5 / a i) else 0) + ∑ i, sc ↑i.2 * ∑ j, sc ↑j.2 * (1 / ‖nc i.1 - nc j.1‖ + if i.1 = j.1 then 1 / max (sb ↑i.2) (sb ↑j.2) else 0)
  have t := H.2.2.1
  --> t : ∑ j ∈ Finset.range 300, sc j = 18
  rw [Finset.sum_range] at t
  --> t : ∑ i, sc ↑i = 18
  simp only [Fintype.sum_prod_type,mul_add,Finset.sum_add_distrib,mul_ite,mul_zero,Finset.sum_ite_irrel,Finset.sum_const_zero,Finset.sum_ite_eq,Finset.mem_univ,if_true,← Finset.sum_mul,t] at k
  --> k : 2 * ∑ x_1, ∑ x_2, ∑ x_3, sc ↑x_3 * UU (a x_1) (sb ↑x_3) (x x_1 - nc x_2) ≤ ∑ x_1, ∑ x_2, 1 / ‖x x_1 - x x_2‖ + ∑ x, 2 * (3 / 5 / a x) + (∑ x, 18 * ∑ x_1, 18 * (1 / ‖nc x - nc x_1‖) + ∑ x, ∑ x, sc ↑x * ∑ x_1, sc ↑x_1 * (1 / max (sb ↑x) (sb ↑x_1)))
  rw [potE,nrep]
  --> ⊢ … ≤ (∑ i, ∑ j, 1 / ‖x i - x j‖) / 2 - 18 * ∑ i, ∑ A, 1 / ‖x i - nc A‖ + 162 * ∑ A, ∑ B, 1 / ‖nc A - nc B‖
  simp only [VV,DS,Finset.sum_range,Finset.sum_sub_distrib,← Finset.mul_sum,Finset.sum_const,Finset.card_univ,Fintype.card_fin,nsmul_eq_mul,Nat.cast_ofNat] at k ⊢
  --> k : … ≤ ∑ x_1, ∑ x_2, 1 / ‖x x_1 - x x_2‖ + 2 * ∑ i, 3 / 5 / a i + (18 * (18 * ∑ i, ∑ i_1, 1 / ‖nc i - nc i_1‖) + 13 * …)
  --> ⊢ ∑ x_1, ∑ x_2, ∑ i, sc ↑i * UU (a x_1) (sb ↑i) (x x_1 - nc x_2) - 18 * ∑ i, ∑ i_1, 1 / ‖x i - nc i_1‖ - ∑ x, 3 / 5 / a x - 13 / 2 * ∑ i, sc ↑i * ∑ i_1, sc ↑i_1 * (1 / max (sb ↑i) (sb ↑i_1)) ≤ …
  linear_combination k/2
lemma lower (H : Facts) {n} (hn : (n+1:ℕ)=(234:ℝ)) {ψ} (st : (molecule (n+1) 117 nuclei).IsState ψ) : -7172.1683≤(molecule (n+1) 117 nuclei).energy ψ := by
  obtain ⟨h,cs,P,N⟩ := st
  --> h : ContDiff ℝ (↑⊤) ψ;  cs : HasCompactSupport ψ;  P : (molecule (n + 1) 117 nuclei).Allowed ψ
  --> N : ∫ (x : Fin (n + 1) → Space), ψ x ^ 2 = 1
  have a (A) := atomN H h cs N P (nc A)
  --> a : ∀ (A : Fin 13), Integrable (fun x => ∑ i, ax (kin ψ i x) (ψ x ^ 2) (x i - nc A)) volume ∧ -2 * (wn 0 + 3 * wn 1) ≤ ∫ (x : Cf (n + 1)), ∑ i, ax (kin ψ i x) (ψ x ^ 2) (x i - nc A)
  have c : Continuous (ψ ·^2) := h.continuous.pow 2
  have i0 : Integrable (ψ ·^2) := c.integrable_of_hasCompactSupport (cs2 cs)
  have i1 := integrable_finset_sum .univ fun A _ => (a A).1
  --> i1 : Integrable (fun a => ∑ i, ∑ i_1, ax (kin ψ i_1 a) (ψ a ^ 2) (a i_1 - nc i)) volume
  refine le_trans ?_ (integral_mono_ae (i1.add (i0.const_mul (234*mu-13/2*DS))) ?_ ?_)
  --> ⊢ -7172.1683 ≤ ∫ (x : Fin (n + 1) → Space), ((fun a => ∑ i, ∑ i_1, ax (kin ψ i_1 a) (ψ a ^ 2) (a i_1 - nc i)) + fun x => (234 * mu - 13 / 2 * DS) * ψ x ^ 2) x
  · rw [integral_add' i1 (i0.const_mul _),integral_const_mul,N,integral_finset_sum _ fun A _ => (a A).1]
    --> ⊢ -7172.1683 ≤ (∑ i, ∫ (a : Cf (n + 1)), …) + (234 * mu - 13 / 2 * DS) * 1
    have := Finset.sum_le_sum (s:=.univ) fun A _ => (a A).2
    --> this : ∑ i, -2 * (wn 0 + 3 * wn 1) ≤ ∑ i, ∫ (x : Cf (n + 1)), ∑ i_1, ax (kin ψ i_1 x) (ψ x ^ 2) (x i_1 - nc i)
    simp only [Finset.sum_const,Finset.card_univ,Fintype.card_fin,nsmul_eq_mul,Nat.cast_ofNat] at this
    --> this : 13 * (-2 * (wn 0 + 3 * wn 1)) ≤ ∑ i, ∫ (x : Cf (n + 1)), ∑ i_1, ax (kin ψ i_1 x) (ψ x ^ 2) (x i_1 - nc i)
    linarith [H.2.2.2.2.2.2.2.2.2.2.1]
  --> ⊢ Integrable (fun x => kinetic (molecule (n + 1) 117 nuclei).mass ψ x + (molecule (n + 1) 117 nuclei).potential x * ψ x ^ 2) volume
  · simp only [enE]
    --> ⊢ Integrable (fun x => ∑ i, kin ψ i x + (∑ i, ∑ j, ψ x ^ 2 / ‖x i - x j‖) / 2 - 18 * ∑ i, ∑ A, ψ x ^ 2 / ‖x i - nc A‖ + nuclearRepulsion nuclei * ψ x ^ 2) volume
    exact (((integrable_finset_sum _ fun i _ => kinI h cs i).add ((integrable_finset_sum _ fun i _ => integrable_finset_sum _ fun j _ => intNe c (cs2 cs) i j).div_const _)).sub ((integrable_finset_sum _ fun i _ => integrable_finset_sum _ fun j _ => intNa c (cs2 cs) i (nc j)).const_mul _)).add (i0.const_mul _)
  --> ⊢ ((fun a => ∑ i, ∑ i_1, ax (kin ψ i_1 a) (ψ a ^ 2) (a i_1 - nc i)) + fun x => (234 * mu - 13 / 2 * DS) * ψ x ^ 2) ≤ᵐ[volume] fun x => kinetic (molecule (n + 1) 117 nuclei).mass ψ x + (molecule (n + 1) 117 nuclei).potential x * ψ x ^ 2
  have e1 : ∀ᵐ x:Cf (n+1),∀ i A,x i≠nc A := by
    simp only [ae_all_iff]; intro i A; have := aeN i (c:=fun _ => nc A) continuous_const; /-> i : Fin (n + 1);  A : Fin 13;  this : ∀ᵐ (x : Cf (n + 1)), x i ≠ nc A  ⊢ ∀ᵐ (a : Cf (n + 1)), a i ≠ nc A -/ exact this
  have e2 : ∀ᵐ x:Cf (n+1),∀ i j,i≠j → x i≠x j := by
    simp only [ae_all_iff]; intro i j e; obtain ⟨k,rfl⟩ := Fin.exists_succAbove_eq e.symm
    --> i : Fin (n + 1);  k : Fin n;  e : i ≠ i.succAbove k  ⊢ ∀ᵐ (a : Cf (n + 1)), a i ≠ a (i.succAbove k)
    have := aeN i (c:=fun x => x k) (continuous_apply k); /-> this : ∀ᵐ (x : Cf (n + 1)), x i ≠ (fun k => x (i.succAbove k)) k -/ exact this
  filter_upwards [e1,e2] with x e1 e2
  --> x : Fin (n + 1) → Space;  e1 : ∀ (i : Fin (n + 1)) (A : Fin 13), x i ≠ nc A
  --> e2 : ∀ (i j : Fin (n + 1)), i ≠ j → x i ≠ x j
  --> ⊢ ((fun a => ∑ i, ∑ i_1, ax (kin ψ i_1 a) (ψ a ^ 2) (a i_1 - nc i)) + fun x => (234 * mu - 13 / 2 * DS) * ψ x ^ 2) x ≤ kinetic (molecule (n + 1) 117 nuclei).mass ψ x + (molecule (n + 1) 117 nuclei).potential x * ψ x ^ 2
  choose r p q using fun i => cloud H (x i) (e1 i)
  --> r : Fin (n + 1) → ℝ;  p : ∀ (i : Fin (n + 1)), r i > 0
  --> q : ∀ (i : Fin (n + 1)) (T N : ℝ), 0 ≤ T → 0 ≤ N → ∑ A, ax T N (x i - nc A) ≤ T + (∑ A, VV (r i) (x i - nc A) - 3 / 5 / r i - mu) * N
  have k := mul_le_mul_of_nonneg_right (ons H x e2 r p) (sq_nonneg (ψ x))
  --> k : (∑ i, (∑ A, VV (r i) (x i - nc A) - 3 / 5 / r i) - 13 / 2 * DS) * ψ x ^ 2 ≤ (molecule (n + 1) 117 nuclei).potential x * ψ x ^ 2
  have l := Finset.sum_le_sum (s:=.univ) fun i _ => q i (kin ψ i x) _ (by unfold kin; positivity) (sq_nonneg (ψ x))
  --> l : ∑ i, ∑ A, ax (kin ψ i x) (ψ x ^ 2) (x i - nc A) ≤ ∑ i, (kin ψ i x + (∑ A, VV (r i) (x i - nc A) - 3 / 5 / r i - mu) * ψ x ^ 2)
  rw [Finset.sum_comm,Finset.sum_add_distrib,← Finset.sum_mul,Finset.sum_sub_distrib,Finset.sum_const,Finset.card_univ,Fintype.card_fin,nsmul_eq_mul,hn] at l
  --> l : ∑ y, ∑ x_1, ax (kin ψ x_1 x) (ψ x ^ 2) (x x_1 - nc y) ≤ ∑ x_1, kin ψ x_1 x + (∑ x_1, (∑ A, VV (r x_1) (x x_1 - nc A) - 3 / 5 / r x_1) - 234 * mu) * ψ x ^ 2
  rw [show kinetic (molecule (n+1) 117 nuclei).mass ψ x=∑ i,kin ψ i x by simp [kinetic,molecule,kin],Pi.add_apply]
  --> ⊢ ∑ i, ∑ i_1, ax (kin ψ i_1 x) (ψ x ^ 2) (x i_1 - nc i) + (234 * mu - 13 / 2 * DS) * ψ x ^ 2 ≤ ∑ i, kin ψ i x + …
  linarith
end
noncomputable section
open MeasureTheory Set Real Filter Topology
set_option maxHeartbeats 1000000
def SG (n u : ℕ) : Finset (Equiv.Perm (Fin n)) := Finset.univ.filter fun s => ∀ i,(s i).1<u ↔ i.1<u
lemma SGm {n u s} : s∈SG n u ↔ ∀ i,(s i).1<u ↔ i.1<u := by simp [SG]
lemma SGs {n u s} {i j : Fin n} (h : s∈SG n u) : s*Equiv.swap i j∈SG n u ↔ (i.1<u ↔ j.1<u) := by
  simp only [SGm,Equiv.Perm.mul_apply,SGm.1 h]
  refine ⟨fun k => by simpa using k j,fun k l => ?_⟩
  rw [Equiv.swap_apply_def]; split_ifs <;> simp_all
def sg {n} (s : Equiv.Perm (Fin n)) : ℝ := (s.sign:ℤ)
lemma sg2 {n} (s : Equiv.Perm (Fin n)) : sg s*sg s=1 := by unfold sg; norm_cast; simp
lemma sgs {n} (s : Equiv.Perm (Fin n)) {i j} (h : i≠j) : sg (s*Equiv.swap i j)= -sg s := by simp [sg,h]
def sla {n} (u : ℕ) (φ : Fin n → Space → ℝ) (x : Cf n) := ∑ s∈SG n u,sg s*∏ i,φ (s i) (x i)
structure Orb {n} (u : ℕ) (φ : Fin n → Space → ℝ) : Prop where
  sm : ∀ i,ContDiff ℝ (⊤:ℕ∞) (φ i)
  cs : ∀ i,HasCompactSupport (φ i)
  ort : ∀ i j,(i.1<u ↔ j.1<u) → ∫ x,φ i x*φ j x=if i=j then 1 else 0
lemma Orb.s {n u φ} (O : @Orb n u φ) : ContDiff ℝ (⊤:ℕ∞) (sla u φ) := by have := O.sm; unfold sla; /-> this : ∀ (i : Fin n), ContDiff ℝ (↑⊤) (φ i)  ⊢ ContDiff ℝ ↑⊤ fun x => ∑ s ∈ SG n u, sg s * ∏ i, φ (s i) (x i) -/ fun_prop
lemma Orb.c {n u φ} (O : @Orb n u φ) : HasCompactSupport (sla u φ) := by
  refine .intro (isCompact_univ_pi fun _ => isCompact_iUnion O.cs) fun x h => ?_
  --> x : Cf n;  h : x ∉ univ.pi fun x => ⋃ i, tsupport (φ i)  ⊢ sla u φ x = 0
  simp at h; obtain ⟨i,h⟩ := h
  --> i : Fin n;  h : ∀ (x_1 : Fin n), x i ∉ tsupport (φ x_1)
  exact Finset.sum_eq_zero fun s _ => mul_eq_zero_of_right _ (Finset.prod_eq_zero (Finset.mem_univ i) (image_eq_zero_of_notMem_tsupport (h _)))
lemma slaP {n} (u φ) : Pauli u (@sla n u φ) := by
  intro i j ne e x
  rw [sla,sla,← Finset.sum_neg_distrib]
  refine Finset.sum_nbij' (·*Equiv.swap i j) (·*Equiv.swap i j) (fun s h => (SGs h).2 e) (fun s h => (SGs h).2 e) (by simp) (by simp) fun s _ => ?_
  rw [sgs s ne,← Equiv.prod_comp (Equiv.swap i j)]; simp
lemma Orb.k {n u φ m} (O : @Orb n u φ) (e : Fin m → Fin n) (c : Equiv.Perm (Fin n) → ℝ) : ∫ x:Cf m,(∑ s∈SG n u,c s*∏ k,φ (s (e k)) (x k))^2=∑ s∈SG n u,∑ t∈SG n u,if ∀ k,s (e k)=t (e k) then c s*c t else 0 := by
  simp only [sq,Finset.sum_mul_sum,mul_mul_mul_comm (c _) (Finset.prod _ _),← Finset.prod_mul_distrib]
  --> ⊢ ∫ (x : Cf m), ∑ x_1 ∈ SG n u, ∑ x_2 ∈ SG n u, c x_1 * c x_2 * ∏ x_3, φ (x_1 (e x_3)) (x x_3) * φ (x_2 (e x_3)) (x x_3) = …
  have I (s t) : Integrable fun x:Cf m => c s*c t*∏ k,φ (s (e k)) (x k)*φ (t (e k)) (x k) := (Integrable.fintype_prod (f:=fun k y => φ (s (e k)) y*φ (t (e k)) y) fun k => ((O.sm _).mul (O.sm _)).continuous.integrable_of_hasCompactSupport (O.cs _).mul_left).const_mul _
  rw [integral_finset_sum _ fun s _ => integrable_finset_sum _ fun t _ => I s t]
  --> ⊢ ∑ i ∈ SG n u, ∫ (a : Cf m), ∑ i_1 ∈ SG n u, c i * c i_1 * ∏ k, φ (i (e k)) (a k) * φ (i_1 (e k)) (a k) = …
  refine Finset.sum_congr rfl fun s hs => ?_
  --> s : Equiv.Perm (Fin n);  hs : s ∈ SG n u
  --> ⊢ ∫ (a : Cf m), ∑ i ∈ SG n u, c s * c i * ∏ k, φ (s (e k)) (a k) * φ (i (e k)) (a k) = …
  rw [integral_finset_sum _ fun t _ => I s t]
  --> ⊢ ∑ i ∈ SG n u, ∫ (a : Cf m), … = …
  refine Finset.sum_congr rfl fun t ht => ?_
  --> t : Equiv.Perm (Fin n);  ht : t ∈ SG n u
  --> ⊢ ∫ (a : Cf m), c s * c t * ∏ k, φ (s (e k)) (a k) * φ (t (e k)) (a k) = …
  rw [integral_const_mul,integral_fintype_prod_volume_eq_prod (fun k y => φ (s (e k)) y*φ (t (e k)) y)]
  --> ⊢ c s * c t * ∏ i, ∫ (x : Space), φ (s (e i)) x * φ (t (e i)) x = …
  simp [fun k => O.ort (s k) (t k) ((SGm.1 hs k).trans (SGm.1 ht k).symm),Finset.prod_boole]
lemma pe1 {n} {s t : Equiv.Perm (Fin n)} (i) (h : ∀ k,k≠i → s k=t k) : s=t := by
  apply Equiv.ext; intro k
  obtain ⟨l,e⟩ := t.surjective (s k)
  have := @Equiv.injective _ _ s l k
  grind
lemma Orb.n0 {n u φ} (O : @Orb n u φ) : ∫ x,sla u φ x^2=(SG n u).card := by
  refine (O.k id sg).trans ?_
  --> ⊢ (∑ s ∈ SG n u, ∑ t ∈ SG n u, if ∀ (k : Fin n), s (id k) = t (id k) then sg s * sg t else 0) = ↑(SG n u).card
  simp +contextual [← Equiv.ext_iff,sg2]
lemma Orb.k1 {n u φ} (O : @Orb (n+1) u φ) (i : Fin (n+1)) (a : Fin (n+1) → ℝ) : ∫ x:Cf n,(∑ s∈SG (n+1) u,sg s*a (s i)*∏ k,φ (s (i.succAbove k)) (x k))^2=∑ s∈SG (n+1) u,a (s i)^2 := by
  rw [O.k]; refine Finset.sum_congr rfl fun s hs => ?_
  --> s : Equiv.Perm (Fin (n + 1));  hs : s ∈ SG (n + 1) u
  --> ⊢ (∑ t ∈ SG (n + 1) u, if ∀ (k : Fin n), s (i.succAbove k) = t (i.succAbove k) then sg s * a (s i) * (sg t * a (t i)) else 0) = a (s i) ^ 2
  have e (t : Equiv.Perm (Fin (n+1))) : (∀ k,s (i.succAbove k)=t (i.succAbove k)) ↔ s=t := ⟨fun h => pe1 i fun k ne => by obtain ⟨l,rfl⟩ := Fin.exists_succAbove_eq ne; exact h l,by rintro rfl; /-> ⊢ ∀ (k : Fin n), s (i.succAbove k) = s (i.succAbove k) -/ simp⟩
  simp [e,hs]; /-> ⊢ sg s * a (s i) * (sg s * a (s i)) = a (s i) ^ 2 -/ linear_combination a (s i)^2*sg2 s
lemma slaI {n} (u φ) (i : Fin (n+1)) (y x) : sla u φ (i.insertNth y x)=∑ s∈SG (n+1) u,sg s*φ (s i) y*∏ k,φ (s (i.succAbove k)) (x k) := by simp [sla,Fin.prod_univ_succAbove _ i,mul_assoc]
lemma Orb.nuc {n u φ} (O : @Orb (n+1) u φ) (i c) : ∫ x,sla u φ x^2/‖x i-c‖=∑ s∈SG (n+1) u,∫ y,φ (s i) y^2/‖y-c‖ := by
  rw [ins1 i (intNa (O.s.pow 2).continuous (cs2 O.c) i c),← integral_finset_sum _ fun s _ => int1c ((O.sm _).pow 2).continuous (cs2 (O.cs _)) c]
  --> ⊢ ∫ (y : Space) (x : Cf n), sla u φ (i.insertNth y x) ^ 2 / ‖i.insertNth y x i - c‖ = ∫ (a : Space), ∑ i_1 ∈ SG (n + 1) u, φ (i_1 i) a ^ 2 / ‖a - c‖
  congr 1; ext y; simp only [slaI,Fin.insertNth_apply_same]; /-> y : Space  ⊢ ∫ (x : Cf n), (∑ s ∈ SG (n + 1) u, sg s * φ (s i) y * ∏ k, φ (s (i.succAbove k)) (x k)) ^ 2 / ‖y - c‖ = ∑ i_1 ∈ SG (n + 1) u, φ (i_1 i) y ^ 2 / ‖y - c‖ -/ rw [integral_div,O.k1 i (φ · y),Finset.sum_div]
lemma Orb.ki {n u φ} (O : @Orb (n+1) u φ) (i) : ∫ x,kin (sla u φ) i x=∑ s∈SG (n+1) u,∫ y,gr (φ (s i)) y := by
  have I (v) : Integrable fun x => fderiv ℝ (sla u φ) x v^2/2 := (((O.s.continuous_fderiv (by simp)).clm_apply continuous_const).memLp_of_hasCompactSupport (O.c.fderiv_apply ℝ _)).integrable_sq.div_const _
  have K (p v) : Integrable fun x => fderiv ℝ (φ p) x v^2/2 := ((((O.sm p).continuous_fderiv (by simp)).clm_apply continuous_const).memLp_of_hasCompactSupport ((O.cs p).fderiv_apply ℝ _)).integrable_sq.div_const _
  simp (disch:=intros; first | apply I | apply K) only [kin,gr,integral_finset_sum]
  --> ⊢ ∑ i_1, ∫ (a : Cf (n + 1)), (fderiv ℝ (sla u φ) a) (Pi.single i (EuclideanSpace.single i_1 1)) ^ 2 / 2 = ∑ s ∈ SG (n + 1) u, ∑ i_1, ∫ (a : Space), (fderiv ℝ (φ (s i)) a) (ee i_1) ^ 2 / 2
  rw [Finset.sum_comm]; refine Finset.sum_congr rfl fun k _ => ?_
  --> k : Fin 3;  x✝ : k ∈ Finset.univ
  --> ⊢ ∫ (a : Cf (n + 1)), (fderiv ℝ (sla u φ) a) (Pi.single i (EuclideanSpace.single k 1)) ^ 2 / 2 = ∑ x ∈ SG (n + 1) u, ∫ (a : Space), (fderiv ℝ (φ (x i)) a) (ee k) ^ 2 / 2
  rw [ins1 i (I _),← integral_finset_sum _ fun s _ => K _ _]
  --> ⊢ ∫ (y : Space) (x : Cf n), (fderiv ℝ (sla u φ) (i.insertNth y x)) … ^ 2 / 2 = ∫ (a : Space), ∑ i_1 ∈ SG (n + 1) u, (fderiv ℝ (φ (i_1 i)) a) (ee k) ^ 2 / 2
  congr 1; ext y
  --> y : Space  ⊢ ∫ (x : Cf n), … = ∑ i_1 ∈ SG (n + 1) u, (fderiv ℝ (φ (i_1 i)) y) (ee k) ^ 2 / 2
  rw [← Finset.sum_div,← O.k1 i (fun p => fderiv ℝ (φ p) y (ee k)),← integral_div]
  --> ⊢ … = ∫ (a : Cf n), (∑ s ∈ SG (n + 1) u, sg s * (fderiv ℝ (φ (s i)) y) (ee k) * ∏ k, φ (s (i.succAbove k)) (a k)) ^ 2 / 2
  congr 1; ext x; congr 2
  --> x : Cf n  ⊢ … = ∑ s ∈ SG (n + 1) u, … * ∏ k, φ (s (i.succAbove k)) (x k)
  have a := (fd O.s (i.insertNth y x)).hasLineDerivAt (Pi.single i (ee k))
  --> a : HasLineDerivAt ℝ (sla u φ) ((fderiv ℝ (sla u φ) (i.insertNth y x)) (Pi.single i (ee k))) (i.insertNth y x) (Pi.single i (ee k))
  have e (t : ℝ) : (i.insertNth y x:Cf (n+1))+t•(Pi.single i (ee k):Cf (n+1))=(i.insertNth (y+t•ee k) x:Cf (n+1)) := by
    apply funext; rw [Fin.forall_iff_succAbove i]; /-> ⊢ (i.insertNth y x + t • Pi.single i (ee k)) i = i.insertNth (y + t • ee k) x i ∧ ∀ (i_1 : Fin n), (i.insertNth y x + t • Pi.single i (ee k)) (i.succAbove i_1) = i.insertNth (y + t • ee k) x (i.succAbove i_1) -/ simp
  simp only [HasLineDerivAt,e,slaI] at a
  --> a : HasDerivAt (fun t => ∑ s ∈ SG (n + 1) u, sg s * φ (s i) (y + t • ee k) * ∏ k, φ (s (i.succAbove k)) (x k)) … 0
  exact a.unique (.fun_sum fun s _ => (HasDerivAt.const_mul _ ((fd (O.sm _) y).hasLineDerivAt (ee k))).mul_const _)
lemma int2 {f g : Space → ℝ} (a : Continuous f) (b : Continuous g) (c : HasCompactSupport f) (d : HasCompactSupport g) : Integrable (fun p:Space × Space => f p.1*g p.2/‖p.1-p.2‖) (volume.prod volume) := by
  obtain ⟨R,r⟩ := csb c; obtain ⟨T,t⟩ := csb d
  --> R : ℝ;  r : ∀ (x : Space), R < ‖x‖ → f x = 0;  T : ℝ;  t : ∀ (x : Space), T < ‖x‖ → g x = 0
  have := intNe (n:=1) (f:=fun x => f (x 0)*g (x 1)) (by fun_prop) (bcs (max R T) fun x h => by
    --> x : Cf (1 + 1);  h : max R T < ‖x‖  ⊢ f (x 0) * g (x 1) = 0
    contrapose! h; rw [pi_norm_le_iff_of_nonempty,Fin.forall_fin_two]
    --> h : f (x 0) * g (x 1) ≠ 0  ⊢ ‖x 0‖ ≤ max R T ∧ ‖x 1‖ ≤ max R T
    exact ⟨le_max_of_le_left (not_lt.1 fun k => h (by simp [r _ k])),le_max_of_le_right (not_lt.1 fun k => h (by simp [t _ k]))⟩) 0 1
  --> this : Integrable (fun x => f (x 0) * g (x 1) / ‖x 0 - x 1‖) volume
  exact ((volume_preserving_finTwoArrow Space).integrable_comp_emb (MeasurableEquiv.measurableEmbedding _)).1 this
def pr (c d : ℝ) (f g : Space → ℝ) (p : Space × Space) := c*(f p.1^2*g p.2^2/‖p.1-p.2‖)-d*((f p.1*g p.1)*(f p.2*g p.2)/‖p.1-p.2‖)
lemma prI {f g : Space → ℝ} (a : Continuous f) (b : Continuous g) (c : HasCompactSupport f) (d : HasCompactSupport g) (s t) : Integrable (pr s t f g) (volume.prod volume) := by
  have p := int2 (a.fun_pow 2) (b.fun_pow 2) (cs2 c) (cs2 d)
  --> p : Integrable (fun p => f p.1 ^ 2 * g p.2 ^ 2 / ‖p.1 - p.2‖) (volume.prod volume)
  have q := int2 (a.fun_mul b) (a.fun_mul b) d.mul_left d.mul_left
  --> q : Integrable (fun p => f p.1 * g p.1 * (f p.2 * g p.2) / ‖p.1 - p.2‖) (volume.prod volume)
  exact (p.const_mul s).sub (q.const_mul t)
def PR (c d f g) := ∫ p,pr c d f g p ∂volume.prod volume
def ds {n} (u : ℕ) (i j : Fin n) : ℝ := if (i.1<u ↔ j.1<u) then 1 else 0
lemma Orb.el {n u φ} (O : @Orb (n+2) u φ) (i j) : ∫ x,sla u φ x^2/‖x i-x j‖=∑ s∈SG (n+2) u,PR 1 (ds u (s i) (s j)) (φ (s i)) (φ (s j)) := by
  by_cases ne : j=i
  --> ne : j = i
  · simp [ne,PR,pr,ds,sq]
  --> ne : ¬j = i
  obtain ⟨l,hl⟩ := Fin.exists_succAbove_eq ne
  --> l : Fin (n + 1);  hl : i.succAbove l = j
  have I := intNe (O.s.pow 2).continuous (cs2 O.c) i j
  --> I : Integrable (fun x => sla u φ x ^ 2 / ‖x i - x j‖) volume
  have K (p q) := prI (O.sm p).continuous (O.sm q).continuous (O.cs p) (O.cs q) 1 (ds u p q)
  --> K : ∀ (p q : Fin (n + 2)), Integrable (pr 1 (ds u p q) (φ p) (φ q)) (volume.prod volume)
  unfold PR
  --> ⊢ … = ∑ s ∈ SG (n + 2) u, ∫ (p : Space × Space), pr 1 (ds u (s i) (s j)) (φ (s i)) (φ (s j)) p ∂volume.prod volume
  rw [ins1 i I,← integral_finset_sum _ fun s _ => K _ _,integral_prod _ (integrable_finset_sum _ fun s _ => K _ _)]
  --> ⊢ ∫ (y : Space) (x : Cf (n + 1)), sla u φ (i.insertNth y x) ^ 2 / ‖i.insertNth y x i - i.insertNth y x j‖ = ∫ (x : Space) (y : Space), ∑ i_1 ∈ SG (n + 2) u, pr 1 (ds u (i_1 i) (i_1 j)) (φ (i_1 i)) (φ (i_1 j)) (x, y)
  refine integral_congr_ae (((insI i).2 I).prod_right_ae.mono fun y h => ?_)
  --> y : Space
  --> h : Integrable (fun y_1 => sla u φ (i.insertNth (y, y_1).1 (y, y_1).2) ^ 2 / ‖i.insertNth (y, y_1).1 (y, y_1).2 i - i.insertNth (y, y_1).1 (y, y_1).2 j‖) volume
  --> ⊢ (fun y => ∫ (x : Cf (n + 1)), …) y = (fun x => ∫ (y : Space), …) y
  dsimp only at h ⊢; rw [ins1 l h]; congr 1; ext z
  --> h : Integrable (fun y_1 => sla u φ (i.insertNth y y_1) ^ 2 / ‖i.insertNth y y_1 i - i.insertNth y y_1 j‖) volume
  --> z : Space
  --> ⊢ ∫ (x : Cf n), sla u φ (i.insertNth y (l.insertNth z x)) ^ 2 / ‖i.insertNth y (l.insertNth z x) i - i.insertNth y (l.insertNth z x) j‖ = ∑ i_1 ∈ SG (n + 2) u, pr 1 (ds u (i_1 i) (i_1 j)) (φ (i_1 i)) (φ (i_1 j)) (y, z)
  conv_lhs => simp only [← hl,slaI,Fin.prod_univ_succAbove _ l,Fin.insertNth_apply_same,Fin.insertNth_apply_succAbove,← mul_assoc]
  --> ⊢ ∫ (x : Cf n), (∑ x_1 ∈ SG (n + 1 + 1) u, sg x_1 * φ (x_1 i) y * φ (x_1 (i.succAbove l)) z * ∏ x_2, φ (x_1 (i.succAbove (l.succAbove x_2))) (x x_2)) ^ 2 / ‖y - z‖ = …
  rw [integral_div,O.k (fun k => i.succAbove (l.succAbove k)),Finset.sum_div,hl]
  --> ⊢ ∑ i_1 ∈ SG (n + 2) u, (∑ t ∈ SG (n + 2) u, if ∀ (k : Fin n), i_1 (i.succAbove (l.succAbove k)) = t (i.succAbove (l.succAbove k)) then sg i_1 * φ (i_1 i) y * φ (i_1 j) z * (sg t * φ (t i) y * φ (t j) z) else 0) / ‖y - z‖ = …
  refine Finset.sum_congr rfl fun s hs => ?_
  --> s : Equiv.Perm (Fin (n + 2));  hs : s ∈ SG (n + 2) u
  --> ⊢ (∑ t ∈ SG (n + 2) u, if ∀ (k : Fin n), s (i.succAbove (l.succAbove k)) = t (i.succAbove (l.succAbove k)) then sg s * φ (s i) y * φ (s j) z * (sg t * φ (t i) y * φ (t j) z) else 0) / ‖y - z‖ = pr 1 (ds u (s i) (s j)) (φ (s i)) (φ (s j)) (y, z)
  have e (t : Equiv.Perm (Fin (n+2))) : (∀ k,s (i.succAbove (l.succAbove k))=t (i.succAbove (l.succAbove k))) ↔ t∈({s,s*Equiv.swap i j}:Finset _) := by
    trans ∀ k,k≠i → k≠j → s k=t k
    --> ⊢ … ↔ ∀ (k : Fin (n + 2)), k ≠ i → k ≠ j → s k = t k
    · rw [Fin.forall_iff_succAbove i,Fin.forall_iff_succAbove l]; /-> ⊢ … ↔ (i ≠ i → i ≠ j → s i = t i) ∧ (i.succAbove l ≠ i → i.succAbove l ≠ j → s (i.succAbove l) = t (i.succAbove l)) ∧ ∀ (i_1 : Fin n), i.succAbove (l.succAbove i_1) ≠ i → i.succAbove (l.succAbove i_1) ≠ j → s (i.succAbove (l.succAbove i_1)) = t (i.succAbove (l.succAbove i_1)) -/ simp [← hl]
    --> ⊢ (∀ (k : Fin (n + 2)), k ≠ i → k ≠ j → s k = t k) ↔ t ∈ {s, s * Equiv.swap i j}
    simp only [Finset.mem_insert,Finset.mem_singleton]
    --> ⊢ (∀ (k : Fin (n + 2)), k ≠ i → k ≠ j → s k = t k) ↔ t = s ∨ t = s * Equiv.swap i j
    constructor
    --> ⊢ (∀ (k : Fin (n + 2)), k ≠ i → k ≠ j → s k = t k) → t = s ∨ t = s * Equiv.swap i j
    · intro h
      --> h : ∀ (k : Fin (n + 2)), k ≠ i → k ≠ j → s k = t k
      obtain ⟨k,e⟩ := s.surjective (t i)
      --> k : Fin (n + 2);  e : s k = t i
      have := @Equiv.injective _ _ t k i
      --> this : t k = t i → k = i
      clear * - h e this ne
      by_cases c : k=i
      --> c : k = i
      · left; apply pe1 j; /-> ⊢ ∀ (k : Fin (n + 2)), k ≠ j → t k = s k -/ grind
      --> c : ¬k = i
      · right; apply pe1 j; simp only [Equiv.Perm.mul_apply,Equiv.swap_apply_def]; /-> ⊢ ∀ (k : Fin (n + 2)), k ≠ j → t k = s (if k = i then j else if k = j then i else k) -/ grind
    --> ⊢ t = s ∨ t = s * Equiv.swap i j → ∀ (k : Fin (n + 2)), k ≠ i → k ≠ j → s k = t k
    · rintro (rfl|rfl) k a b <;> simp [Equiv.swap_apply_def,a,b]
  --> e : ∀ (t : Equiv.Perm (Fin (n + 2))), (∀ (k : Fin n), s (i.succAbove (l.succAbove k)) = t (i.succAbove (l.succAbove k))) ↔ t ∈ {s, s * Equiv.swap i j}
  simp only [e]
  --> ⊢ (∑ x ∈ SG (n + 2) u, if x ∈ {s, s * Equiv.swap i j} then sg s * φ (s i) y * φ (s j) z * (sg x * φ (x i) y * φ (x j) z) else 0) / ‖y - z‖ = …
  rw [Finset.sum_ite_mem,Finset.inter_comm,← Finset.sum_ite_mem,Finset.sum_pair (by simp [Ne.symm ne])]
  --> ⊢ ((if s ∈ SG (n + 2) u then sg s * φ (s i) y * φ (s j) z * (sg s * φ (s i) y * φ (s j) z) else 0) + if s * Equiv.swap i j ∈ SG (n + 2) u then sg s * φ (s i) y * φ (s j) z * (sg (s * Equiv.swap i j) * φ ((s * Equiv.swap i j) i) y * φ ((s * Equiv.swap i j) j) z) else 0) / ‖y - z‖ = …
  simp only [hs,SGs hs,if_true,ds,SGm.1 hs,pr,sgs s (Ne.symm ne),Equiv.Perm.mul_apply,Equiv.swap_apply_left,Equiv.swap_apply_right]
  --> ⊢ (… + if ↑i < u ↔ ↑j < u then sg s * φ (s i) y * φ (s j) z * (-sg s * φ (s j) y * φ (s i) z) else 0) / ‖y - z‖ = 1 * (φ (s i) y ^ 2 * φ (s j) z ^ 2 / ‖y - z‖) - (if ↑i < u ↔ ↑j < u then 1 else 0) * (φ (s i) y * φ (s j) y * (φ (s i) z * φ (s j) z) / ‖y - z‖)
  rcases mul_self_eq_one_iff.1 (sg2 s) with e|e <;> rw [e] <;> split_ifs <;> ring
def one1 (f : Space → ℝ) := (∫ y,gr f y)-18*∑ A,∫ y,f y^2/‖y-nc A‖
lemma Orb.en {n u φ} (O : @Orb (n+2) u φ) : (molecule (n+2) u nuclei).energy (sla u φ)=(SG (n+2) u).card*(∑ i,one1 (φ i)+(∑ i,∑ j,PR 1 (ds u i j) (φ i) (φ j))/2+nuclearRepulsion nuclei) := by
  have c := (O.s.pow 2).continuous
  --> c : Continuous fun x => sla u φ x ^ 2
  have a := kinI O.s O.c; have b := intNe c (cs2 O.c); have d := intNa c (cs2 O.c)
  --> a : ∀ (i : Fin (n + 2)), Integrable (kin (sla u φ) i) volume
  --> b : ∀ (i j : Fin (n + 1 + 1)), Integrable (fun x => sla u φ x ^ 2 / ‖x i - x j‖) volume
  --> d : ∀ (i : Fin (n + 1 + 1)) (c : Space), Integrable (fun x => sla u φ x ^ 2 / ‖x i - c‖) volume
  have b1 (i) := integrable_finset_sum .univ fun j _ => b i j
  --> b1 : ∀ (i : Fin (n + 1 + 1)), Integrable (fun a => ∑ i_1, sla u φ a ^ 2 / ‖a i - a i_1‖) volume
  have d1 (i) := integrable_finset_sum .univ fun j _ => d i (nc j)
  --> d1 : ∀ (i : Fin (n + 1 + 1)), Integrable (fun a => ∑ i_1, sla u φ a ^ 2 / ‖a i - nc i_1‖) volume
  have A := integrable_finset_sum .univ fun i _ => a i
  --> A : Integrable (fun a => ∑ i, kin (sla u φ) i a) volume
  have B := (integrable_finset_sum .univ fun i _ => b1 i).div_const 2
  --> B : Integrable (fun x => (∑ i, ∑ i_1, sla u φ x ^ 2 / ‖x i - x i_1‖) / 2) volume
  have D := (integrable_finset_sum .univ fun i _ => d1 i).const_mul 18
  --> D : Integrable (fun x => 18 * ∑ i, ∑ i_1, sla u φ x ^ 2 / ‖x i - nc i_1‖) volume
  simp only [Particles.energy,enE]
  --> ⊢ ∫ (x : Fin (n + 2) → Space), ∑ i, kin (sla u φ) i x + (∑ i, ∑ j, sla u φ x ^ 2 / ‖x i - x j‖) / 2 - 18 * ∑ i, ∑ A, sla u φ x ^ 2 / ‖x i - nc A‖ + nuclearRepulsion nuclei * sla u φ x ^ 2 = …
  rw [integral_add (by exact (A.add B).sub D) ((c.integrable_of_hasCompactSupport (cs2 O.c)).const_mul _),integral_sub (by exact A.add B) D,integral_add A B,integral_div,integral_const_mul,integral_const_mul,integral_finset_sum _ fun i _ => a i,integral_finset_sum _ fun i _ => b1 i,integral_finset_sum _ fun i _ => d1 i]
  --> ⊢ ((∑ i, ∫ (a : Cf (n + 2)), kin (sla u φ) i a) + (∑ i, ∫ (a : Cf (n + 1 + 1)), ∑ i_1, sla u φ a ^ 2 / ‖a i - a i_1‖) / 2 - 18 * ∑ i, ∫ (a : Cf (n + 1 + 1)), ∑ i_1, sla u φ a ^ 2 / ‖a i - nc i_1‖) + nuclearRepulsion nuclei * ∫ (a : Cf (n + 2)), sla u φ a ^ 2 ∂volume = …
  simp only [integral_finset_sum _ fun j _ => b _ j,integral_finset_sum _ fun j _ => d _ (nc j),O.el,O.ki,O.nuc,O.n0]
  --> ⊢ ((∑ x, ∑ s ∈ SG (n + 1 + 1) u, ∫ (y : Space), gr (φ (s x)) y) + (∑ x, ∑ x_1, ∑ s ∈ SG (n + 2) u, PR 1 (ds u (s x) (s x_1)) (φ (s x)) (φ (s x_1))) / 2 - 18 * ∑ x, ∑ x_1, ∑ s ∈ SG (n + 1 + 1) u, ∫ (y : Space), φ (s x) y ^ 2 / ‖y - nc x_1‖) + nuclearRepulsion nuclei * ↑(SG (n + 2) u).card = …
  simp only [Finset.sum_comm (s:=Finset.univ) (t:=SG (n+2) u)]
  --> ⊢ ((∑ y ∈ SG (n + 2) u, ∑ x, ∫ (y_1 : Space), gr (φ (y x)) y_1) + (∑ y ∈ SG (n + 2) u, ∑ x, ∑ x_1, PR 1 (ds u (y x) (y x_1)) (φ (y x)) (φ (y x_1))) / 2 - 18 * ∑ y ∈ SG (n + 2) u, ∑ x, ∑ x_1, ∫ (y_1 : Space), φ (y x) y_1 ^ 2 / ‖y_1 - nc x_1‖) + … = …
  rw [← nsmul_eq_mul _ (_+_),← Finset.sum_const,mul_comm (nuclearRepulsion _),← nsmul_eq_mul (SG _ _).card,← Finset.sum_const,Finset.sum_div,Finset.mul_sum,← Finset.sum_add_distrib,← Finset.sum_sub_distrib,← Finset.sum_add_distrib]
  --> ⊢ ∑ x ∈ SG (n + 2) u, (((∑ x_1, ∫ (y : Space), gr (φ (x x_1)) y) + (∑ x_1, ∑ x_2, PR 1 (ds u (x x_1) (x x_2)) (φ (x x_1)) (φ (x x_2))) / 2 - 18 * ∑ x_1, ∑ x_2, ∫ (y : Space), φ (x x_1) y ^ 2 / ‖y - nc x_2‖) + nuclearRepulsion nuclei) = ∑ _x ∈ SG (n + 2) u, …
  refine Finset.sum_congr rfl fun s _ => ?_
  --> s : Equiv.Perm (Fin (n + 2));  x✝ : s ∈ SG (n + 2) u
  --> ⊢ ((∑ x, ∫ (y : Space), gr (φ (s x)) y) + (∑ x, ∑ x_1, PR 1 (ds u (s x) (s x_1)) (φ (s x)) (φ (s x_1))) / 2 - 18 * ∑ x, ∑ x_1, ∫ (y : Space), φ (s x) y ^ 2 / ‖y - nc x_1‖) + nuclearRepulsion nuclei = … + nuclearRepulsion nuclei
  rw [← Equiv.sum_comp s (fun i => one1 (φ i)),← Equiv.sum_comp s (fun i => ∑ j,PR 1 (ds u i j) (φ i) (φ j))]
  --> ⊢ … = ∑ i, one1 (φ (s i)) + (∑ i, ∑ j, PR 1 (ds u (s i) j) (φ (s i)) (φ j)) / 2 + nuclearRepulsion nuclei
  simp only [fun i => Equiv.sum_comp s (fun j => PR 1 (ds u i j) (φ i) (φ j)),one1,Finset.sum_sub_distrib,← Finset.mul_sum]; /-> ⊢ (… + (∑ x, ∑ i, PR 1 (ds u (s x) i) (φ (s x)) (φ i)) / 2 - …) + nuclearRepulsion nuclei = ((∑ x, ∫ (y : Space), gr (φ (s x)) y) - 18 * ∑ i, ∑ A, ∫ (y : Space), φ (s i) y ^ 2 / ‖y - nc A‖) + … + nuclearRepulsion nuclei -/ ring
lemma Orb.ex {n u φ} (O : @Orb (n+2) u φ) : ∃ ψ,(molecule (n+2) u nuclei).IsState ψ ∧ (molecule (n+2) u nuclei).energy ψ=∑ i,one1 (φ i)+(∑ i,∑ j,PR 1 (ds u i j) (φ i) (φ j))/2+nuclearRepulsion nuclei := by
  have p : 0<(SG (n+2) u).card := Finset.card_pos.2 ⟨1,by simp [SGm]⟩
  obtain ⟨c,h⟩ : ∃ c:ℝ,c^2*(SG (n+2) u).card=1 := ⟨√((SG (n+2) u).card:ℝ)⁻¹,by rw [sq_sqrt (by positivity)]; /-> ⊢ (↑(SG (n + 2) u).card)⁻¹ * ↑(SG (n + 2) u).card = 1 -/ field_simp⟩
  refine ⟨fun x => c*sla u φ x,⟨contDiff_const.mul O.s,O.c.mul_left,fun i j a b x => by simp only [slaP u φ i j a b,mul_neg],by simp only [mul_pow,integral_const_mul,O.n0,h]⟩,?_⟩
  --> ⊢ ((molecule (n + 2) u nuclei).energy fun x => c * sla u φ x) = …
  have := congrArg (c^2*·) O.en
  --> this : c ^ 2 * (molecule (n + 2) u nuclei).energy (sla u φ) = c ^ 2 * (↑(SG (n + 2) u).card * (∑ i, one1 (φ i) + (∑ i, ∑ j, PR 1 (ds u i j) (φ i) (φ j)) / 2 + nuclearRepulsion nuclei))
  simp only [← mul_assoc,h,one_mul] at this
  --> this : … = … + nuclearRepulsion nuclei
  rw [← this]; unfold Particles.energy; rw [← integral_const_mul]; congr 1; ext x
  --> x : Fin (n + 2) → Space
  --> ⊢ kinetic (molecule (n + 2) u nuclei).mass (fun x => c * sla u φ x) x + (molecule (n + 2) u nuclei).potential x * (fun x => c * sla u φ x) x ^ 2 = c ^ 2 * (kinetic (molecule (n + 2) u nuclei).mass (sla u φ) x + (molecule (n + 2) u nuclei).potential x * sla u φ x ^ 2)
  simp only [kinetic,((fd O.s x).const_mul c).fderiv,ContinuousLinearMap.smul_apply,smul_eq_mul,mul_pow,mul_div_assoc,← Finset.mul_sum]; /-> ⊢ c ^ 2 * ∑ i, ∑ i_1, (fderiv ℝ (sla u φ) x) (Pi.single i (EuclideanSpace.single i_1 1)) ^ 2 / (2 * (molecule (n + 2) u nuclei).mass i) + … * (c ^ 2 * sla u φ x ^ 2) = c ^ 2 * (∑ i, ∑ k, (fderiv ℝ (sla u φ) x) (Pi.single i (EuclideanSpace.single k 1)) ^ 2 / (2 * (molecule (n + 2) u nuclei).mass i) + …) -/ ring
lemma rhf {ι} [Fintype ι] [DecidableEq ι] (e : Fin 117 ≃ ι) (χ : ι → Space → ℝ) (sm : ∀ i,Sm (χ i)) (cs : ∀ i,HasCompactSupport (χ i)) (o : ∀ i j,∫ x,χ i x*χ j x=if i=j then 1 else 0) : ∃ ψ,(molecule 234 117 nuclei).IsState ψ ∧ (molecule 234 117 nuclei).energy ψ=2*∑ i,one1 (χ i)+∑ i,∑ j,PR 2 1 (χ i) (χ j)+nuclearRepulsion nuclei := by
  obtain ⟨E,h⟩ : ∃ E : Fin 2 × ι ≃ Fin (232+2),∀ p q,((E p).1<117 ↔ (E q).1<117) ↔ p.1=q.1 := by
    refine ⟨((Equiv.refl _).prodCongr e.symm).trans finProdFinEquiv,fun p q => ?_⟩
    --> p q : Fin 2 × ι
    --> ⊢ (↑((((Equiv.refl (Fin 2)).prodCongr e.symm).trans finProdFinEquiv) p) < 117 ↔ ↑((((Equiv.refl (Fin 2)).prodCongr e.symm).trans finProdFinEquiv) q) < 117) ↔ p.1 = q.1
    change ((e.symm p.2).1+117*p.1.1<117 ↔ (e.symm q.2).1+117*q.1.1<117) ↔ _
    --> ⊢ (↑(e.symm p.2) + 117 * ↑p.1 < 117 ↔ ↑(e.symm q.2) + 117 * ↑q.1 < 117) ↔ p.1 = q.1
    omega
  have O : Orb 117 fun i => χ (E.symm i).2 := ⟨fun _ => sm _,fun _ => cs _,fun i j k => by
    --> i j : Fin (232 + 2);  k : ↑i < 117 ↔ ↑j < 117
    --> ⊢ ∫ (x : Space), χ (E.symm i).2 x * χ (E.symm j).2 x = if i = j then 1 else 0
    obtain ⟨p,rfl⟩ := E.surjective i; obtain ⟨q,rfl⟩ := E.surjective j
    --> p q : Fin 2 × ι;  k : ↑(E p) < 117 ↔ ↑(E q) < 117
    --> ⊢ ∫ (x : Space), χ (E.symm (E p)).2 x * χ (E.symm (E q)).2 x = if E p = E q then 1 else 0
    simp [o,Prod.ext_iff,(h p q).1 k]⟩
  obtain ⟨ψ,a,b⟩ := O.ex
  --> ψ : (Fin (232 + 2) → Space) → ℝ;  a : (molecule (232 + 2) 117 nuclei).IsState ψ
  --> b : (molecule (232 + 2) 117 nuclei).energy ψ = ∑ i, one1 (χ (E.symm i).2) + (∑ i, ∑ j, PR 1 (ds 117 i j) (χ (E.symm i).2) (χ (E.symm j).2)) / 2 + nuclearRepulsion nuclei
  refine ⟨ψ,a,b.trans ?_⟩
  --> ⊢ ∑ i, one1 (χ (E.symm i).2) + (∑ i, ∑ j, PR 1 (ds 117 i j) (χ (E.symm i).2) (χ (E.symm j).2)) / 2 + nuclearRepulsion nuclei = …
  have k (p q) : PR 2 1 (χ p) (χ q)=PR 1 1 (χ p) (χ q)+PR 1 0 (χ p) (χ q) := by
    have K := prI (sm p).continuous (sm q).continuous (cs p) (cs q) 1
    --> K : ∀ (t : ℝ), Integrable (pr 1 t (χ p) (χ q)) (volume.prod volume)
    unfold PR; rw [← integral_add (K _) (K _)]; congr 1; ext x; unfold pr; /-> x : Space × Space  ⊢ 2 * (χ p x.1 ^ 2 * χ q x.2 ^ 2 / ‖x.1 - x.2‖) - 1 * (χ p x.1 * χ q x.1 * (χ p x.2 * χ q x.2) / ‖x.1 - x.2‖) = 1 * (χ p x.1 ^ 2 * χ q x.2 ^ 2 / ‖x.1 - x.2‖) - 1 * (χ p x.1 * χ q x.1 * (χ p x.2 * χ q x.2) / ‖x.1 - x.2‖) + (1 * (χ p x.1 ^ 2 * χ q x.2 ^ 2 / ‖x.1 - x.2‖) - 0 * (χ p x.1 * χ q x.1 * (χ p x.2 * χ q x.2) / ‖x.1 - x.2‖)) -/ ring
  simp only [← E.sum_comp,ds,h,Equiv.symm_apply_apply,k]
  --> ⊢ ∑ x, one1 (χ x.2) + (∑ x, ∑ x_1, PR 1 (if x.1 = x_1.1 then 1 else 0) (χ x.2) (χ x_1.2)) / 2 + nuclearRepulsion nuclei = 2 * ∑ i, one1 (χ i) + ∑ x, ∑ x_1, (PR 1 1 (χ x) (χ x_1) + PR 1 0 (χ x) (χ x_1)) + nuclearRepulsion nuclei
  simp [Fintype.sum_prod_type,Finset.sum_add_distrib]; /-> ⊢ (∑ x, ∑ x_1, PR 1 1 (χ x) (χ x_1) + ∑ x, ∑ x_1, PR 1 0 (χ x) (χ x_1) + (∑ x, ∑ x_1, PR 1 0 (χ x) (χ x_1) + ∑ x, ∑ x_1, PR 1 1 (χ x) (χ x_1))) / 2 = ∑ x, ∑ x_1, PR 1 1 (χ x) (χ x_1) + ∑ x, ∑ x_1, PR 1 0 (χ x) (χ x_1) -/ ring
end
noncomputable section
open MeasureTheory Set Real Filter Topology
open Numerics
set_option maxHeartbeats 1000000
structure Good (f : ℝ → ℝ) : Prop where
  sm : Sm f
  z : ∀ᶠ r in 𝓝 0,f r=0
  e : ∀ r,RR≤r → f r=0
def du (f : ℝ → ℝ) (r : ℝ) := f r+r*deriv f r
lemma dd {f : ℝ → ℝ} (h : Sm f) (r) : HasDerivAt f (deriv f r) r := (fd h r).differentiableAt.hasDerivAt
abbrev mR : Measure ℝ := volume.restrict (Ioo 0 RR)
lemma mRi (f : ℝ → ℝ) : ∫ r in 0..RR,f r=∫ r,f r ∂mR := by rw [intervalIntegral.integral_of_le RRp.le,integral_Ioc_eq_integral_Ioo]
lemma mRa : ∀ᵐ r ∂mR,0<r ∧ r<RR := ae_restrict_mem measurableSet_Ioo
lemma mRa2 : ∀ᵐ p ∂mR.prod mR,(0<p.1 ∧ p.1<RR) ∧ 0<p.2 ∧ p.2<RR := (Measure.quasiMeasurePreserving_fst.ae mRa).and (Measure.quasiMeasurePreserving_snd.ae mRa)
structure BC (g : ℕ → ℝ → ℝ) (f : ℝ → ℝ) : Prop where
  c : ∀ n,Continuous (g n)
  b : ∃ C,∀ n,∀ r∈Ioo 0 RR,‖g n r‖≤C
  t : ∀ r∈Ioo 0 RR,Tendsto (g · r) atTop (𝓝 (f r))
lemma BC.mul {g f h k} (a : BC g f) (b : BC h k) : BC (fun n r => g n r*h n r) (fun r => f r*k r) := by
  obtain ⟨C,c⟩ := a.b; obtain ⟨D,d⟩ := b.b
  --> C : ℝ;  c : ∀ (n : ℕ), ∀ r ∈ Ioo 0 RR, ‖g n r‖ ≤ C;  D : ℝ
  --> d : ∀ (n : ℕ), ∀ r ∈ Ioo 0 RR, ‖h n r‖ ≤ D
  exact ⟨fun n => (a.c n).mul (b.c n),⟨C*D,fun n r h => norm_mul_le_of_le (c n r h) (d n r h)⟩,fun r h => (a.t r h).mul (b.t r h)⟩
lemma BC.add {g f h k} (a : BC g f) (b : BC h k) : BC (fun n r => g n r+h n r) (fun r => f r+k r) := by
  obtain ⟨C,c⟩ := a.b; obtain ⟨D,d⟩ := b.b
  --> C : ℝ;  c : ∀ (n : ℕ), ∀ r ∈ Ioo 0 RR, ‖g n r‖ ≤ C;  D : ℝ
  --> d : ∀ (n : ℕ), ∀ r ∈ Ioo 0 RR, ‖h n r‖ ≤ D
  exact ⟨fun n => (a.c n).add (b.c n),⟨C+D,fun n r h => norm_add_le_of_le (c n r h) (d n r h)⟩,fun r h => (a.t r h).add (b.t r h)⟩
lemma BCc (f : ℝ → ℝ) (h : Continuous f := by fun_prop) : BC (fun _ => f) f := by
  obtain ⟨C,c⟩ := (isCompact_Icc (a:=0) (b:=RR)).exists_bound_of_continuousOn h.continuousOn
  --> C : ℝ;  c : ∀ x ∈ Icc 0 RR, ‖f x‖ ≤ C
  exact ⟨fun _ => h,⟨C,fun _ r h => c r (Ioo_subset_Icc_self h)⟩,fun _ _ => tendsto_const_nhds⟩
lemma BCs {c : ℕ → ℝ} {a} (h : Tendsto c atTop (𝓝 a)) : BC (fun n _ => c n) (fun _ => a) := by
  obtain ⟨C,k⟩ := h.norm.bddAbove_range
  --> C : ℝ;  k : C ∈ upperBounds (range fun x => ‖c x‖)
  exact ⟨fun _ => continuous_const,⟨C,fun n _ _ => k ⟨n,rfl⟩⟩,fun _ _ => h⟩
lemma BC.int {g f} (a : BC g f) : Tendsto (fun n => ∫ r in 0..RR,g n r) atTop (𝓝 (∫ r in 0..RR,f r)) := by
  obtain ⟨C,c⟩ := a.b; simp only [mRi]
  --> C : ℝ;  c : ∀ (n : ℕ), ∀ r ∈ Ioo 0 RR, ‖g n r‖ ≤ C
  --> ⊢ Tendsto (fun n => ∫ (r : ℝ), g n r ∂mR) atTop (𝓝 (∫ (r : ℝ), f r ∂mR))
  exact tendsto_integral_of_dominated_convergence (fun _ => C) (fun n => (a.c n).aestronglyMeasurable) (integrable_const _) (fun n => mRa.mono (c n)) (mRa.mono a.t)
def OV (f g : ℝ → ℝ) := ∫ r in 0..RR,r^2*(f r*g r)
def HH (l : ℝ) (f : ℝ → ℝ) := ∫ r in 0..RR,1/2*(du f r*du f r)+(l-18*r)*(f r*f r)
def k1 (k : ℕ) (p : ℝ × ℝ) := if p.2<p.1 then p.1*p.2^2*(p.2/p.1)^k else 0
@[fun_prop] lemma k1m (k) : Measurable (k1 k) := Measurable.ite (measurableSet_lt measurable_snd measurable_fst) (by fun_prop) measurable_const
def RI (k : ℕ) (f g : ℝ → ℝ) := ∫ p,f p.1*g p.2*k1 k p ∂mR.prod mR
lemma BC.ri {g f h e} (a : BC g f) (b : BC h e) (k) : Integrable (fun p => g 0 p.1*h 0 p.2*k1 k p) (mR.prod mR) ∧ Tendsto (fun n => RI k (g n) (h n)) atTop (𝓝 (RI k f e)) := by
  obtain ⟨C,c⟩ := a.b; obtain ⟨D,d⟩ := b.b
  --> C : ℝ;  c : ∀ (n : ℕ), ∀ r ∈ Ioo 0 RR, ‖g n r‖ ≤ C;  D : ℝ
  --> d : ∀ (n : ℕ), ∀ r ∈ Ioo 0 RR, ‖h n r‖ ≤ D
  have m (n) : AEStronglyMeasurable (fun p => g n p.1*h n p.2*k1 k p) (mR.prod mR) := by have := a.c n; have := b.c n; apply Measurable.aestronglyMeasurable; /-> this✝ : Continuous (g n);  this : Continuous (h n)  ⊢ Measurable fun p => g n p.1 * h n p.2 * k1 k p -/ fun_prop
  have B (n) : ∀ᵐ p ∂mR.prod mR,‖g n p.1*h n p.2*k1 k p‖≤C*D*(RR*RR^2*1^k) := mRa2.mono fun p h => norm_mul_le_of_le (norm_mul_le_of_le (c n _ h.1) (d n _ h.2)) (by
    --> b : BC h✝ e;  d : ∀ (n : ℕ), ∀ r ∈ Ioo 0 RR, ‖h✝ n r‖ ≤ D
    --> m : ∀ (n : ℕ), AEStronglyMeasurable (fun p => g n p.1 * h✝ n p.2 * k1 k p) (mR.prod mR);  n : ℕ
    --> p : ℝ × ℝ;  h : (0 < p.1 ∧ p.1 < RR) ∧ 0 < p.2 ∧ p.2 < RR  ⊢ ‖k1 k p‖ ≤ RR * RR ^ 2 * 1 ^ k
    obtain ⟨⟨a,b⟩,c,d⟩ := h; have := RRp
    --> h : ℕ → ℝ → ℝ;  m : ∀ (n : ℕ), AEStronglyMeasurable (fun p => g n p.1 * h n p.2 * k1 k p) (mR.prod mR)
    --> a : 0 < p.1;  b : p.1 < RR;  c : 0 < p.2;  d : p.2 < RR;  this : 0 < RR
    unfold k1; split_ifs with l
    --> l : p.2 < p.1  ⊢ ‖p.1 * p.2 ^ 2 * (p.2 / p.1) ^ k‖ ≤ RR * RR ^ 2 * 1 ^ k
    · rw [norm_of_nonneg (by positivity)]; gcongr; /-> ⊢ p.2 / p.1 ≤ 1 -/ exact (div_le_one a).2 l.le
    --> l : ¬p.2 < p.1  ⊢ ‖0‖ ≤ RR * RR ^ 2 * 1 ^ k
    · rw [norm_zero]; /-> ⊢ 0 ≤ RR * RR ^ 2 * 1 ^ k -/ positivity)
  exact ⟨(integrable_const _).mono' (m 0) (B 0),tendsto_integral_of_dominated_convergence _ m (integrable_const _) B (mRa2.mono fun p h => ((a.t _ h.1).mul (b.t _ h.2)).mul_const _)⟩
structure Ap (g : ℕ → ℝ → ℝ) (f : ℝ → ℝ) : Prop where
  sm : Sm f
  gd : ∀ n,Good (g n)
  a : BC g f
  d : BC (fun n => du (g n)) (du f)
lemma apx {p : ℝ → ℝ} (h : Sm p) : ∃ g,Ap g fun r => (r-RR)*p r := by
  let X (t : ℝ) := smoothTransition (t-1)
  have xs : Sm X := smoothTransition.contDiff.comp (by fun_prop)
  have x0 (t) (h : t≤1) : X t=0 := smoothTransition.zero_of_nonpos (by linarith)
  have x1 (t) (h : 2≤t) : X t=1 := smoothTransition.one_of_one_le (by linarith)
  have d0 (t) (h : t<1) : deriv X t=0 := (EventuallyEq.deriv_eq ((eventually_le_nhds h).mono x0)).trans (deriv_const _ _)
  have d1 (t) (h : 2<t) : deriv X t=0 := (EventuallyEq.deriv_eq ((eventually_ge_nhds h).mono x1)).trans (deriv_const _ _)
  have key (f : ℝ → ℝ) (v C) (c : Continuous f) (b : ∀ t,‖f t‖≤C) (e : ∀ t,2<t → f t=v) : BC (fun n r => f (n*(r*(RR-r)))) fun _ => v :=
    ⟨by fun_prop,⟨C,fun _ _ _ => b _⟩,fun r h => tendsto_const_nhds.congr' (((tendsto_natCast_atTop_atTop.atTop_mul_const (mul_pos h.1 (sub_pos.2 h.2))).eventually_gt_atTop 2).mono fun n h => (e _ h).symm)⟩
  --> key : ∀ (f : ℝ → ℝ) (v C : ℝ), Continuous f → (∀ (t : ℝ), ‖f t‖ ≤ C) → (∀ (t : ℝ), 2 < t → f t = v) → BC (fun n r => f (↑n * (r * (RR - r)))) fun x => v
  have A := key X 1 1 xs.continuous (fun t => (norm_of_nonneg (smoothTransition.nonneg _)).trans_le (smoothTransition.le_one _)) fun t h => x1 t h.le
  --> A : BC (fun n r => X (↑n * (r * (RR - r)))) fun x => 1
  clear_value X
  have cd : Continuous fun t => t*deriv X t := continuous_id.mul (xs.continuous_deriv (by simp))
  obtain ⟨C,c⟩ := (bcs (f:=fun t => t*deriv X t) 2 fun t h => by
    --> t : ℝ;  h : 2 < ‖t‖  ⊢ t * deriv X t = 0
    rcases lt_abs.1 h with h|h
    --> h : 2 < t
    simp [d1 t h]; simp [d0 t (by linarith)]).exists_bound_of_continuous cd
  --> C : ℝ;  c : ∀ (x : ℝ), ‖x * deriv X x‖ ≤ C
  have B := key _ 0 C cd c fun t h => by simp [d1 t h]
  --> B : BC (fun n r => ↑n * (r * (RR - r)) * deriv X (↑n * (r * (RR - r)))) fun x => 0
  set f := fun r => (r-RR)*p r
  --> ⊢ ∃ g, Ap g f
  have fs : Sm f := by fun_prop
  have := fs.continuous_deriv (by simp)
  --> this : Continuous (deriv f)
  refine ⟨fun n r => f r*X (n*(r*(RR-r))),fs,fun n => ⟨by fun_prop,?_,fun r h => ?_⟩,by simpa using (BCc f).mul A,?_⟩
  --> n : ℕ  ⊢ ∀ᶠ (r : ℝ) in 𝓝 0, f r * X (↑n * (r * (RR - r))) = 0
  · have : ContinuousAt (fun r:ℝ => n*(r*(RR-r))) 0 := by fun_prop
    exact (this.eventually (eventually_le_nhds (b:=1) (by simp))).mono fun r h => by rw [x0 _ h,mul_zero]
  --> n : ℕ;  r : ℝ;  h : RR ≤ r  ⊢ f r * X (↑n * (r * (RR - r))) = 0
  · rw [x0 _ ((mul_nonpos_of_nonneg_of_nonpos n.cast_nonneg (by nlinarith [RRp])).trans zero_le_one),mul_zero]
  --> ⊢ BC (fun n => du fun r => f r * X (↑n * (r * (RR - r)))) (du f)
  convert ((BCc (du f) (by unfold du; fun_prop)).mul A).add ((BCc fun r => p r*(2*r-RR)).mul B) using 1
  --> ⊢ … = fun n r => du f r * X (↑n * (r * (RR - r))) + p r * (2 * r - RR) * (↑n * (r * (RR - r)) * deriv X (↑n * (r * (RR - r))))
  · ext n r
    --> n : ℕ;  r : ℝ  ⊢ du (fun r => f r * X (↑n * (r * (RR - r)))) r = …
    have := ((dd fs r).fun_mul ((dd xs _).comp r (((hasDerivAt_id' r).fun_mul ((hasDerivAt_id' r).const_sub RR)).const_mul (n:ℝ)))).deriv
    --> this : deriv (fun i => f i * (X ∘ fun y => ↑n * (y * (RR - y))) i) r = deriv f r * (X ∘ fun y => ↑n * (y * (RR - y))) r + f r * (deriv X (↑n * (r * (RR - r))) * (↑n * (1 * (RR - r) + r * -1)))
    simp only [Function.comp] at this
    --> this : deriv (fun i => f i * X (↑n * (i * (RR - i)))) r = deriv f r * X (↑n * (r * (RR - r))) + …
    rw [du,this]; simp only [du,f]; /-> ⊢ (r - RR) * p r * X (↑n * (r * (RR - r))) + r * (deriv (fun r => (r - RR) * p r) r * X (↑n * (r * (RR - r))) + (r - RR) * p r * (deriv X (↑n * (r * (RR - r))) * (↑n * (1 * (RR - r) + r * -1)))) = ((r - RR) * p r + r * deriv (fun r => (r - RR) * p r) r) * X (↑n * (r * (RR - r))) + … -/ ring
  --> ⊢ du f = fun r => du f r * 1 + p r * (2 * r - RR) * 0
  · simp
lemma Ap.lin {g f h k} (A : Ap g f) (B : Ap h k) {c d : ℕ → ℝ} (a : Tendsto c atTop (𝓝 1)) (b : Tendsto d atTop (𝓝 0)) : Ap (fun n r => c n*g n r+d n*h n r) f := by
  refine ⟨A.sm,fun n => ⟨(contDiff_const.mul (A.gd n).sm).add (contDiff_const.mul (B.gd n).sm),?_,fun r l => by simp [(A.gd n).e r l,(B.gd n).e r l]⟩,by simpa using ((BCs a).mul A.a).add ((BCs b).mul B.a),?_⟩
  --> n : ℕ  ⊢ ∀ᶠ (r : ℝ) in 𝓝 0, c n * g n r + d n * h n r = 0
  · filter_upwards [(A.gd n).z,(B.gd n).z] with r p q; /-> r : ℝ;  p : g n r = 0;  q : h n r = 0 -/ simp [p,q]
  --> ⊢ BC (fun n => du fun r => c n * g n r + d n * h n r) (du f)
  convert ((BCs a).mul A.d).add ((BCs b).mul B.d) using 1
  --> ⊢ (fun n => du fun r => c n * g n r + d n * h n r) = fun n r => c n * du (g n) r + d n * du (h n) r
  · ext n r; rw [du,(((dd (A.gd n).sm r).const_mul _).fun_add ((dd (B.gd n).sm r).const_mul _)).deriv]; unfold du; /-> n : ℕ;  r : ℝ  ⊢ c n * g n r + d n * h n r + r * (c n * deriv (g n) r + d n * deriv (h n) r) = c n * (g n r + r * deriv (g n) r) + d n * (h n r + r * deriv (h n) r) -/ ring
  --> ⊢ du f = fun r => 1 * du f r + 0 * du k r
  · simp
lemma Ap.ov {g f h k} (A : Ap g f) (B : Ap h k) : Tendsto (fun n => OV (g n) (h n)) atTop (𝓝 (OV f k)) := ((BCc (·^2)).mul (A.a.mul B.a)).int
lemma OVc (f g) : OV f g=OV g f := by simp [OV,mul_comm]
lemma OVl {f g h} (a : Continuous f) (b : Continuous g) (c : Continuous h) (s t : ℝ) : OV f (fun r => s*g r+t*h r)=s*OV f g+t*OV f h := by
  simp only [OV,← intervalIntegral.integral_const_mul]; rw [← intervalIntegral.integral_add (by ic) (by ic)]; congr 1; ext r; /-> r : ℝ  ⊢ r ^ 2 * (f r * (s * g r + t * h r)) = s * (r ^ 2 * (f r * g r)) + t * (r ^ 2 * (f r * h r)) -/ ring
lemma gram (f : ℕ → ℝ → ℝ) (N : ℕ) (A : ∀ a<N,∃ g,Ap g (f a)) (o : ∀ a<N,∀ b<N,a/3=b/3 → OV (f a) (f b)=if a=b then 1 else 0) : ∃ g : ℕ → ℕ → ℝ → ℝ,(∀ a<N,Ap (g a) (f a)) ∧ ∀ᶠ n in atTop,∀ a<N,∀ b<N,a/3=b/3 → OV (g a n) (g b n)=if a=b then 1 else 0 := by
  induction N with
  --> A : ∀ a < 0, ∃ g, Ap g (f a)
  --> o : ∀ a < 0, ∀ b < 0, a / 3 = b / 3 → OV (f a) (f b) = if a = b then 1 else 0
  --> ⊢ ∃ g, (∀ a < 0, Ap (g a) (f a)) ∧ ∀ᶠ (n : ℕ) in atTop, ∀ a < 0, ∀ b < 0, …
  | zero => simp
  | succ N ih =>
    --> ih : (∀ a < N, ∃ g, Ap g (f a)) → (∀ a < N, ∀ b < N, a / 3 = b / 3 → OV (f a) (f b) = if a = b then 1 else 0) → ∃ g, (∀ a < N, Ap (g a) (f a)) ∧ ∀ᶠ (n : ℕ) in atTop, ∀ a < N, ∀ b < N, a / 3 = b / 3 → OV (g a n) (g b n) = if a = b then 1 else 0
    --> A : ∀ a < N + 1, ∃ g, Ap g (f a)
    --> o : ∀ a < N + 1, ∀ b < N + 1, a / 3 = b / 3 → OV (f a) (f b) = if a = b then 1 else 0
    --> ⊢ ∃ g, (∀ a < N + 1, Ap (g a) (f a)) ∧ ∀ᶠ (n : ℕ) in atTop, ∀ a < N + 1, ∀ b < N + 1, …
    obtain ⟨g,G,O⟩ := ih (fun a h => A a (by omega)) fun a h b k => o a (by omega) b (by omega)
    --> g : ℕ → ℕ → ℝ → ℝ;  G : ∀ a < N, Ap (g a) (f a)
    --> O : ∀ᶠ (n : ℕ) in atTop, ∀ a < N, ∀ b < N, a / 3 = b / 3 → OV (g a n) (g b n) = if a = b then 1 else 0
    have key (m) (l : m≤N) : ∃ h,Ap h (f N) ∧ ∀ᶠ n in atTop,∀ a< m,a/3=N/3 → OV (g a n) (h n)=0 := by
      induction m with
      --> l : 0 ≤ N  ⊢ ∃ h, Ap h (f N) ∧ ∀ᶠ (n : ℕ) in atTop, ∀ a < 0, a / 3 = N / 3 → OV (g a n) (h n) = 0
      | zero => simpa using A N (by omega)
      | succ m ih =>
        --> ih : m ≤ N → ∃ h, Ap h (f N) ∧ ∀ᶠ (n : ℕ) in atTop, ∀ a < m, a / 3 = N / 3 → OV (g a n) (h n) = 0
        --> l : m + 1 ≤ N
        --> ⊢ ∃ h, Ap h (f N) ∧ ∀ᶠ (n : ℕ) in atTop, ∀ a < m + 1, a / 3 = N / 3 → OV (g a n) (h n) = 0
        obtain ⟨h,H,E⟩ := ih (by omega)
        --> h : ℕ → ℝ → ℝ;  H : Ap h (f N)
        --> E : ∀ᶠ (n : ℕ) in atTop, ∀ a < m, a / 3 = N / 3 → OV (g a n) (h n) = 0
        by_cases e : m/3=N/3; swap
        --> e : ¬m / 3 = N / 3
        · exact ⟨h,H,E.mono fun n k a p q => k a (by omega) q⟩
        --> e : m / 3 = N / 3
        have t := ((G m l).ov H).neg
        --> t : Tendsto (fun x => -OV (g m x) (h x)) atTop (𝓝 (-OV (f m) (f N)))
        rw [o m (by omega) N (by omega) e,if_neg (by omega),neg_zero] at t
        --> t : Tendsto (fun x => -OV (g m x) (h x)) atTop (𝓝 0)
        refine ⟨_,H.lin (G m l) tendsto_const_nhds t,?_⟩
        --> ⊢ ∀ᶠ (n : ℕ) in atTop, ∀ a < m + 1, a / 3 = N / 3 → (OV (g a n) fun r => 1 * h n r + -OV (g m n) (h n) * g m n r) = 0
        filter_upwards [O,E] with n O E a p q
        --> n : ℕ;  O : ∀ a < N, ∀ b < N, a / 3 = b / 3 → OV (g a n) (g b n) = if a = b then 1 else 0
        --> E : ∀ a < m, a / 3 = N / 3 → OV (g a n) (h n) = 0;  a : ℕ;  p : a < m + 1;  q : a / 3 = N / 3
        rw [OVl ((G a (by omega)).a.c n) (H.a.c n) ((G m l).a.c n),O a (by omega) m l (by omega)]
        --> ⊢ (1 * OV (g a n) (h n) + -OV (g m n) (h n) * if a = m then 1 else 0) = 0
        split_ifs with k
        --> k : a = m  ⊢ 1 * OV (g a n) (h n) + -OV (g m n) (h n) * 1 = 0
        simp [k]; /-> k : ¬a = m  ⊢ 1 * OV (g a n) (h n) + -OV (g m n) (h n) * 0 = 0 -/ simp [E a (by omega) q]
    obtain ⟨h,H,E⟩ := key N le_rfl
    --> h : ℕ → ℝ → ℝ;  H : Ap h (f N)
    --> E : ∀ᶠ (n : ℕ) in atTop, ∀ a < N, a / 3 = N / 3 → OV (g a n) (h n) = 0
    have t := H.ov H
    --> t : Tendsto (fun n => OV (h n) (h n)) atTop (𝓝 (OV (f N) (f N)))
    rw [o N (by omega) N (by omega) rfl,if_pos rfl] at t
    --> t : Tendsto (fun n => OV (h n) (h n)) atTop (𝓝 1)
    obtain ⟨k,K,E⟩ : ∃ k,Ap k (f N) ∧ ∀ᶠ n in atTop,OV (k n) (k n)=1 ∧ ∀ a<N,a/3=N/3 → OV (g a n) (k n)=0 := by
      have K := H.lin H (c:=fun n => (√(OV (h n) (h n)))⁻¹) (by simpa using t.sqrt.inv₀ (by simp)) tendsto_const_nhds
      --> K : Ap (fun n r => (√(OV (h n) (h n)))⁻¹ * h n r + 0 * h n r) (f N)
      refine ⟨_,K,?_⟩
      --> ⊢ ∀ᶠ (n : ℕ) in atTop, (OV (fun r => (√(OV (h n) (h n)))⁻¹ * h n r + 0 * h n r) fun r => (√(OV (h n) (h n)))⁻¹ * h n r + 0 * h n r) = 1 ∧ ∀ a < N, a / 3 = N / 3 → (OV (g a n) fun r => (√(OV (h n) (h n)))⁻¹ * h n r + 0 * h n r) = 0
      filter_upwards [E,t.eventually (eventually_gt_nhds one_pos)] with n E p
      --> n : ℕ;  E : ∀ a < N, a / 3 = N / 3 → OV (g a n) (h n) = 0;  p : 0 < OV (h n) (h n)
      have c := H.a.c n
      --> c : Continuous (h n)
      refine ⟨?_,fun a l e => by rw [OVl ((G a l).a.c n) c c,E a l e]; /-> a : ℕ;  l : a < N;  e : a / 3 = N / 3  ⊢ (√(OV (h n) (h n)))⁻¹ * 0 + 0 * 0 = 0 -/ simp⟩
      --> ⊢ (OV (fun r => (√(OV (h n) (h n)))⁻¹ * h n r + 0 * h n r) fun r => (√(OV (h n) (h n)))⁻¹ * h n r + 0 * h n r) = 1
      rw [OVl (K.a.c n) c c,OVc (fun r => _+_),OVl c c c]; field_simp; /-> ⊢ OV (h n) (h n) * (1 + √(OV (h n) (h n)) * 0) ^ 2 = √(OV (h n) (h n)) ^ 2 -/ simp [p.le]
    refine ⟨fun a => if a=N then k else g a,fun a l => ?_,?_⟩
    --> a : ℕ;  l : a < N + 1  ⊢ Ap ((fun a => if a = N then k else g a) a) (f a)
    · dsimp only; split_ifs with e; exact e ▸ K; /-> e : ¬a = N  ⊢ Ap (g a) (f a) -/ exact G a (by omega)
    --> ⊢ ∀ᶠ (n : ℕ) in atTop, ∀ a < N + 1, ∀ b < N + 1, a / 3 = b / 3 → OV ((fun a => if a = N then k else g a) a n) ((fun a => if a = N then k else g a) b n) = if a = b then 1 else 0
    filter_upwards [O,E] with n O E a p b q e
    --> n : ℕ;  O : ∀ a < N, ∀ b < N, a / 3 = b / 3 → OV (g a n) (g b n) = if a = b then 1 else 0
    --> E : OV (k n) (k n) = 1 ∧ ∀ a < N, a / 3 = N / 3 → OV (g a n) (k n) = 0;  a : ℕ;  p : a < N + 1;  b : ℕ
    --> q : b < N + 1;  e : a / 3 = b / 3
    --> ⊢ OV ((if a = N then k else g a) n) ((if b = N then k else g b) n) = if a = b then 1 else 0
    by_cases u : a=N <;> by_cases v : b=N
    --> u : a = N;  v : b = N
    · simp [u,v,E.1]
    --> u : a = N;  v : ¬b = N
    · simp [u,v,Ne.symm v,OVc (k n),E.2 b (by omega) (by omega)]
    --> u : ¬a = N;  v : b = N
    · simp [u,v,E.2 a (by omega) (by omega)]
    --> u : ¬a = N;  v : ¬b = N
    · simpa [u,v] using O a (by omega) b (by omega) e
def XX (l : ℕ) (f g : ℝ → ℝ) := ∑ k∈Finset.range 3,co l k*(RI k f g+RI k g f)
def E2 (f : ℕ → ℝ → ℝ) := ∑ a∈Finset.range 5,∑ b∈Finset.range 5,dg a*dg b*(2*XX 0 (fun r => f a r*f a r) (fun r => f b r*f b r)-XX (a/3+b/3) (fun r => f a r*f b r) (fun r => f a r*f b r))
def EA (f : ℕ → ℝ → ℝ) := ∑ a∈Finset.range 5,2*dg a*HH (a/3:ℕ) (f a)+E2 f
lemma EAt {f} {g : ℕ → ℕ → ℝ → ℝ} (A : ∀ a∈Finset.range 5,Ap (g a) (f a)) : Tendsto (fun n => EA (g · n)) atTop (𝓝 (EA f)) := by
  have x {g f h e} (a : BC g f) (b : BC h e) (l) : Tendsto (fun n => XX l (g n) (h n)) atTop (𝓝 (XX l f e)) := tendsto_finset_sum _ fun k _ => ((a.ri b k).2.add (b.ri a k).2).const_mul _
  refine .add (tendsto_finset_sum _ fun a h => .const_mul _ ?_) (tendsto_finset_sum _ fun a h => tendsto_finset_sum _ fun b k => .const_mul _ ?_)
  --> a : ℕ;  h : a ∈ Finset.range 5
  --> ⊢ Tendsto (fun n => HH (↑(a / 3)) ((fun x => g x n) a)) atTop (𝓝 (HH (↑(a / 3)) (f a)))
  · have A := A a h; /-> A : Ap (g a) (f a) -/ exact (((BCc fun _ => 1/2).mul (A.d.mul A.d)).add ((BCc fun r => (a/3:ℕ)-18*r).mul (A.a.mul A.a))).int
  --> a : ℕ;  h : a ∈ Finset.range 5;  b : ℕ;  k : b ∈ Finset.range 5
  --> ⊢ Tendsto (fun n => (2 * XX 0 (fun r => (fun x => g x n) a r * (fun x => g x n) a r) fun r => (fun x => g x n) b r * (fun x => g x n) b r) - XX (a / 3 + b / 3) (fun r => (fun x => g x n) a r * (fun x => g x n) b r) fun r => (fun x => g x n) a r * (fun x => g x n) b r) atTop (𝓝 ((2 * XX 0 (fun r => f a r * f a r) fun r => f b r * f b r) - XX (a / 3 + b / 3) (fun r => f a r * f b r) fun r => f a r * f b r))
  have p := (A a h).a; have q := (A b k).a
  --> p : BC (g a) (f a);  q : BC (g b) (f b)
  exact ((x (p.mul p) (q.mul q) _).const_mul 2).sub (x (p.mul q) (p.mul q) _)
def fp (a : ℕ) (r : ℝ) := ∑ i∈Finset.range 36,cn a i*r^i
lemma moI (n) : ∫ r in 0..RR,r^n=mo n := by simp [mo,RR]
lemma is2 (s : Finset ℕ) (f : ℕ → ℕ → ℝ → ℝ) (h : ∀ i j,Continuous (f i j)) (b) : ∑ i∈s,∑ j∈s,∫ r in 0..b,f i j r=∫ r in 0..b,∑ i∈s,∑ j∈s,f i j r := by
  rw [intervalIntegral.integral_finset_sum (by ic)]; congr! 1; /-> x✝ : ℕ;  a✝ : x✝ ∈ s  ⊢ ∑ j ∈ s, ∫ (r : ℝ) in 0..b, f x✝ j r = ∫ (x : ℝ) in 0..b, ∑ j ∈ s, f x✝ j x -/ rw [intervalIntegral.integral_finset_sum (by ic)]
macro "s2" : tactic => `(tactic| refine Finset.sum_congr rfl fun i _ => Finset.sum_congr rfl fun j _ => ?_)
lemma fpO (a b) : OV (fp a) (fp b)=ov a b/(√(ov a a)*√(ov b b)) := by
  rw [ov]; simp only [← moI,← intervalIntegral.integral_const_mul]
  --> ⊢ OV (fp a) (fp b) = (∑ x ∈ Finset.range 36, ∑ x_1 ∈ Finset.range 36, ∫ (x_2 : ℝ) in 0..RR, cf a x * cf b x_1 * x_2 ^ (x + x_1 + 2)) / (√(ov a a) * √(ov b b))
  rw [is2 _ _ (by fun_prop),← intervalIntegral.integral_div,OV]; congr 1; ext r
  --> r : ℝ
  --> ⊢ r ^ 2 * (fp a r * fp b r) = (∑ i ∈ Finset.range 36, ∑ j ∈ Finset.range 36, cf a i * cf b j * r ^ (i + j + 2)) / (√(ov a a) * √(ov b b))
  rw [fp,fp,Finset.sum_mul_sum]; simp only [Finset.mul_sum,Finset.sum_div,cn]; s2; /-> x✝¹ : i✝ ∈ Finset.range 36;  x✝ : j✝ ∈ Finset.range 36  ⊢ r ^ 2 * (cf a i✝ / √(ov a a) * r ^ i✝ * (cf b j✝ / √(ov b b) * r ^ j✝)) = cf a i✝ * cf b j✝ * r ^ (i✝ + j✝ + 2) / (√(ov a a) * √(ov b b)) -/ ring
lemma fpH (a) : HH (a/3:ℕ) (fp a)=h1 a := by
  have d (r) : du (fp a) r=∑ i∈Finset.range 36,cn a i*(i+1)*r^i := by
    have : HasDerivAt (fp a) _ r := HasDerivAt.fun_sum fun i _ => (hasDerivAt_pow i r).const_mul (cn a i)
    --> this : HasDerivAt (fp a) (∑ i ∈ Finset.range 36, cn a i * (↑i * r ^ (i - 1))) r
    rw [du,this.deriv,fp,Finset.mul_sum,← Finset.sum_add_distrib]
    --> ⊢ ∑ x ∈ Finset.range 36, (cn a x * r ^ x + r * (cn a x * (↑x * r ^ (x - 1)))) = …
    refine Finset.sum_congr rfl fun i _ => ?_; cases i <;> simp; /-> x✝ : n✝ + 1 ∈ Finset.range 36  ⊢ cn a (n✝ + 1) * r ^ (n✝ + 1) + r * (cn a (n✝ + 1) * ((↑n✝ + 1) * r ^ n✝)) = cn a (n✝ + 1) * (↑n✝ + 1 + 1) * r ^ (n✝ + 1) -/ ring
  simp only [h1,← moI,← intervalIntegral.integral_const_mul]
  --> ⊢ HH (↑(a / 3)) (fp a) = ∑ x ∈ Finset.range 36, ∑ x_1 ∈ Finset.range 36, cn a x * cn a x_1 * ((∫ (x_2 : ℝ) in 0..RR, ((↑x + 1) * (↑x_1 + 1) / 2 + ↑(a / 3)) * x_2 ^ (x + x_1)) - ∫ (x_2 : ℝ) in 0..RR, 18 * x_2 ^ (x + x_1 + 1))
  simp (disch:=ic) only [← intervalIntegral.integral_sub,← intervalIntegral.integral_const_mul]
  --> ⊢ HH (↑(a / 3)) (fp a) = ∑ x ∈ Finset.range 36, ∑ x_1 ∈ Finset.range 36, ∫ (x_2 : ℝ) in 0..RR, cn a x * cn a x_1 * (… - 18 * x_2 ^ (x + x_1 + 1))
  rw [is2 _ _ (by fun_prop),HH]; congr 1; ext r
  --> r : ℝ
  --> ⊢ 1 / 2 * (du (fp a) r * du (fp a) r) + (↑(a / 3) - 18 * r) * (fp a r * fp a r) = ∑ i ∈ Finset.range 36, ∑ j ∈ Finset.range 36, cn a i * cn a j * (((↑i + 1) * (↑j + 1) / 2 + ↑(a / 3)) * r ^ (i + j) - 18 * r ^ (i + j + 1))
  rw [d,fp,Finset.sum_mul_sum,Finset.sum_mul_sum]; simp only [Finset.mul_sum,← Finset.sum_add_distrib]; s2; /-> x✝¹ : i✝ ∈ Finset.range 36;  x✝ : j✝ ∈ Finset.range 36  ⊢ 1 / 2 * (cn a i✝ * (↑i✝ + 1) * r ^ i✝ * (cn a j✝ * (↑j✝ + 1) * r ^ j✝)) + (↑(a / 3) - 18 * r) * (cn a i✝ * r ^ i✝ * (cn a j✝ * r ^ j✝)) = cn a i✝ * cn a j✝ * (((↑i✝ + 1) * (↑j✝ + 1) / 2 + ↑(a / 3)) * r ^ (i✝ + j✝) - 18 * r ^ (i✝ + j✝ + 1)) -/ ring
lemma fpP (a b r) : fp a r*fp b r=∑ n∈Finset.range 71,PP a b n*r^n := by
  rw [fp,fp,Finset.sum_mul_sum]; simp only [PP,Finset.sum_mul]; symm
  --> ⊢ ∑ n ∈ Finset.range 71, ∑ x ∈ Finset.range 36, ∑ i ∈ Finset.range 36, (if n = x + i then cn a x * cn b i else 0) * r ^ n = ∑ i ∈ Finset.range 36, ∑ j ∈ Finset.range 36, cn a i * r ^ i * (cn b j * r ^ j)
  rw [Finset.sum_comm]; refine Finset.sum_congr rfl fun i h => ?_
  --> i : ℕ;  h : i ∈ Finset.range 36
  --> ⊢ ∑ x ∈ Finset.range 71, ∑ i_1 ∈ Finset.range 36, (if x = i + i_1 then cn a i * cn b i_1 else 0) * r ^ x = …
  rw [Finset.sum_comm]; refine Finset.sum_congr rfl fun j k => ?_
  --> j : ℕ;  k : j ∈ Finset.range 36
  --> ⊢ ∑ x ∈ Finset.range 71, (if x = i + j then cn a i * cn b j else 0) * r ^ x = cn a i * r ^ i * (cn b j * r ^ j)
  simp only [ite_mul,zero_mul,Finset.sum_ite_eq',Finset.mem_range] at *
  --> h : i < 36;  k : j < 36
  --> ⊢ (if i + j < 71 then cn a i * cn b j * r ^ (i + j) else 0) = cn a i * r ^ i * (cn b j * r ^ j)
  rw [if_pos (by omega)]; /-> ⊢ cn a i * cn b j * r ^ (i + j) = cn a i * r ^ i * (cn b j * r ^ j) -/ ring
lemma fpR (k a b c d) : RI k (fun r => fp a r*fp b r) (fun r => fp c r*fp d r)=RK k a b c d := by
  have B (a b) := BCc (fun r => fp a r*fp b r) (by unfold fp; /-> ⊢ Continuous fun r => (∑ i ∈ Finset.range 36, cn a i * r ^ i) * ∑ i ∈ Finset.range 36, cn b i * r ^ i -/ fun_prop)
  --> B : ∀ (a b : ℕ), BC (fun x r => fp a r * fp b r) fun r => fp a r * fp b r
  rw [RI,integral_prod _ ((B a b).ri (B c d) k).1]
  --> ⊢ ∫ (x : ℝ), ∫ (y : ℝ), fp a (x, y).1 * fp b (x, y).1 * (fp c (x, y).2 * fp d (x, y).2) * k1 k (x, y) ∂mR ∂mR = RK k a b c d
  simp only [RK,← moI,← intervalIntegral.integral_const_mul]
  --> ⊢ ∫ (x : ℝ), ∫ (y : ℝ), fp a x * fp b x * (fp c y * fp d y) * k1 k (x, y) ∂mR ∂mR = ∑ x ∈ Finset.range 71, ∑ x_1 ∈ Finset.range 71, ∫ (x_2 : ℝ) in 0..RR, PP a b x * PP c d x_1 / (↑x_1 + ↑k + 3) * x_2 ^ (x + x_1 + 4)
  rw [is2 _ _ (by fun_prop),mRi]
  --> ⊢ … = ∫ (r : ℝ), ∑ i ∈ Finset.range 71, ∑ j ∈ Finset.range 71, PP a b i * PP c d j / (↑j + ↑k + 3) * r ^ (i + j + 4) ∂mR
  refine integral_congr_ae (mRa.mono fun r ⟨p,q⟩ => ?_)
  --> r : ℝ;  x✝ : 0 < r ∧ r < RR;  p : 0 < r;  q : r < RR  ⊢ (fun x => …) r = (fun r => …) r
  dsimp only
  --> ⊢ ∫ (y : ℝ), fp a r * fp b r * (fp c y * fp d y) * k1 k (r, y) ∂mR = …
  trans ∫ s in 0..r,∑ n∈Finset.range 71,∑ m∈Finset.range 71,PP a b n*PP c d m*r^(n+1)/r^k*s^(m+k+2)
  --> ⊢ … = ∫ (s : ℝ) in 0..r, ∑ n ∈ Finset.range 71, ∑ m ∈ Finset.range 71, PP a b n * PP c d m * r ^ (n + 1) / r ^ k * s ^ (m + k + 2)
  · rw [intervalIntegral.integral_of_le p.le,integral_Ioc_eq_integral_Ioo,setIntegral_eq_of_subset_of_forall_diff_eq_zero measurableSet_Ioo (Ioo_subset_Ioo_right q.le)]
    --> ⊢ ∫ (x : ℝ) in Ioo 0 r, fp a r * fp b r * (fp c x * fp d x) * k1 k (r, x) ∂volume = ∫ (t : ℝ) in Ioo 0 r, ∑ n ∈ Finset.range 71, ∑ m ∈ Finset.range 71, … * t ^ (m + k + 2) ∂volume
    · refine setIntegral_congr_fun measurableSet_Ioo fun s h => ?_
      --> s : ℝ;  h : s ∈ Ioo 0 r
      --> ⊢ fp a r * fp b r * (fp c s * fp d s) * k1 k (r, s) = ∑ n ∈ Finset.range 71, ∑ m ∈ Finset.range 71, … * s ^ (m + k + 2)
      simp only [fpP,k1,if_pos h.2]; rw [Finset.sum_mul_sum]; simp only [Finset.sum_mul]; s2; /-> x✝¹ : i✝ ∈ Finset.range 71;  x✝ : j✝ ∈ Finset.range 71  ⊢ PP a b i✝ * r ^ i✝ * (PP c d j✝ * s ^ j✝) * (r * s ^ 2 * (s / r) ^ k) = PP a b i✝ * PP c d j✝ * r ^ (i✝ + 1) / r ^ k * s ^ (j✝ + k + 2) -/ ring
    --> ⊢ ∀ x ∈ Ioo 0 RR \ Ioo 0 r, fp a r * fp b r * (fp c x * fp d x) * k1 k (r, x) = 0
    · intro s h; /-> s : ℝ;  h : s ∈ Ioo 0 RR \ Ioo 0 r  ⊢ fp a r * fp b r * (fp c s * fp d s) * k1 k (r, s) = 0 -/ rw [k1,if_neg fun l => h.2 ⟨h.1.1,l⟩,mul_zero]
  --> ⊢ ∫ (s : ℝ) in 0..r, ∑ n ∈ Finset.range 71, ∑ m ∈ Finset.range 71, PP a b n * PP c d m * r ^ (n + 1) / r ^ k * s ^ (m + k + 2) = …
  rw [← is2 _ _ (by fun_prop)]; s2
  --> x✝¹ : i✝ ∈ Finset.range 71;  x✝ : j✝ ∈ Finset.range 71
  --> ⊢ ∫ (r_1 : ℝ) in 0..r, PP a b i✝ * PP c d j✝ * r ^ (i✝ + 1) / r ^ k * r_1 ^ (j✝ + k + 2) = PP a b i✝ * PP c d j✝ / (↑j✝ + ↑k + 3) * r ^ (i✝ + j✝ + 4)
  simp; field_simp; /-> ⊢ … * r ^ (j✝ + k + 2 + 1) * (↑j✝ + ↑k + 3) = PP a b i✝ * PP c d j✝ * r ^ k * (↑j✝ + ↑k + 2 + 1) * r ^ (i✝ + j✝ + 4) -/ ring
def cq («a» : ℕ) («i» : ℕ) : ℚ := ((if («a» < (2 : ℕ)) then (if («a» < (1 : ℕ)) then (if («i» < (18 : ℕ)) then (if («i» < (9 : ℕ)) then (if … (a table of numbers)

lemma cqe (a i) : cf a i=cq a i := by simp only [cf,cq,apply_ite (Rat.cast : ℚ → ℝ),Rat.cast_neg,Rat.cast_ofNat]
def oq (a b : ℕ) : ℚ := ∑ i∈Finset.range 36,∑ j∈Finset.range 36,cq a i*cq b j*((227/64)^(i+j+2+1)/((i+j+2:ℕ)+1))
lemma oqf : ∀ a<5,∀ b<5,a/3=b/3 → if a=b then 0<oq a b else oq a b=0 := by decide +kernel
lemma cqz : ∀ a<5,∑ i∈Finset.range 36,cq a i*(227/64)^i=0 := by decide +kernel
lemma trial (H : Facts) : ∃ f : ℕ → ℝ → ℝ,(∀ a<5,Good (f a)) ∧ (∀ a<5,∀ b<5,a/3=b/3 → OV (f a) (f b)=if a=b then 1 else 0) ∧ 13*EA f< -6845.302 := by
  have oe (a b) : ov a b=oq a b := by simp only [ov,oq,mo,cqe]; push_cast; /-> ⊢ ∑ x ∈ Finset.range 36, ∑ x_1 ∈ Finset.range 36, ↑(cq a x) * ↑(cq b x_1) * ((227 / 64) ^ (x + x_1 + 2 + 1) / (↑x + ↑x_1 + 2 + 1)) = ∑ x ∈ Finset.range 36, ∑ x_1 ∈ Finset.range 36, ↑(cq a x) * ↑(cq b x_1) * ((227 / 64) ^ (x + x_1 + 2 + 1) / (↑x + ↑x_1 + 2 + 1)) -/ rfl
  obtain ⟨g,A,O⟩ := gram fp 5 (fun a h => by
    --> a : ℕ;  h : a < 5  ⊢ ∃ g, Ap g (fp a)
    let P : Polynomial ℝ := ∑ i∈Finset.range 36,Polynomial.monomial i (cn a i)
    have e (r) : fp a r=P.eval r := by simp [P,fp,Polynomial.eval_finset_sum]
    have z := congrArg (Rat.cast : ℚ → ℝ) (cqz a h); push_cast at z
    --> z : ∑ x ∈ Finset.range 36, ↑(cq a x) * (227 / 64) ^ x = 0
    obtain ⟨q,hq⟩ := (Polynomial.dvd_iff_isRoot (p:=P) (a:=RR)).2 (by
      --> ⊢ P.IsRoot RR
      rw [Polynomial.IsRoot,← e]; /-> ⊢ fp a RR = 0 -/ simp only [fp,cn,div_mul_eq_mul_div,← Finset.sum_div,cqe,RR,z,zero_div])
    --> q : Polynomial ℝ;  hq : P = (Polynomial.X - Polynomial.C RR) * q
    rw [show fp a=fun r => (r-RR)*q.eval r by ext r; /-> r : ℝ  ⊢ fp a r = (r - RR) * Polynomial.eval r q -/ simp [e,hq]]
    --> ⊢ ∃ g, Ap g fun r => (r - RR) * Polynomial.eval r q
    apply apx; simp only [Polynomial.eval_eq_sum_range]; fun_prop) (fun a p b q e => by
    --> a : ℕ;  p : a < 5;  b : ℕ;  q : b < 5;  e : a / 3 = b / 3
    --> ⊢ OV (fp a) (fp b) = if a = b then 1 else 0
    have := oqf a p b q e
    --> this : if a = b then 0 < oq a b else oq a b = 0
    rw [fpO]; simp only [oe]; split_ifs at this ⊢ with k
    --> k : a = b;  this : 0 < oq a b  ⊢ ↑(oq a b) / (√↑(oq a a) * √↑(oq b b)) = 1
    · subst k; /-> q : a < 5;  e : a / 3 = a / 3;  this : 0 < oq a a  ⊢ ↑(oq a a) / (√↑(oq a a) * √↑(oq a a)) = 1 -/ rw [mul_self_sqrt (by positivity),div_self (by positivity)]
    --> k : ¬a = b;  this : oq a b = 0  ⊢ ↑(oq a b) / (√↑(oq a a) * √↑(oq b b)) = 0
    · simp [this])
  --> g : ℕ → ℕ → ℝ → ℝ;  A : ∀ a < 5, Ap (g a) (fp a)
  --> O : ∀ᶠ (n : ℕ) in atTop, ∀ a < 5, ∀ b < 5, a / 3 = b / 3 → OV (g a n) (g b n) = if a = b then 1 else 0
  have e : EA fp=EU := by
    have x (f g) : XX 0 f g=RI 0 f g+RI 0 g f := by simp [XX,co]
    simp only [EA,E2,x]; /-> ⊢ ∑ a ∈ Finset.range 5, 2 * dg a * HH (↑(a / 3)) (fp a) + ∑ x ∈ Finset.range 5, ∑ x_1 ∈ Finset.range 5, dg x * dg x_1 * (2 * ((RI 0 (fun r => fp x r * fp x r) fun r => fp x_1 r * fp x_1 r) + RI 0 (fun r => fp x_1 r * fp x_1 r) fun r => fp x r * fp x r) - XX (x / 3 + x_1 / 3) (fun r => fp x r * fp x_1 r) fun r => fp x r * fp x_1 r) = EU -/ simp only [XX,fpH,fpR,EU]
  have t := (EAt fun a h => A a (Finset.mem_range.1 h)).const_mul 13
  --> t : Tendsto (fun x => 13 * EA fun x_1 => g x_1 x) atTop (𝓝 (13 * EA fp))
  rw [e] at t
  --> t : Tendsto (fun x => 13 * EA fun x_1 => g x_1 x) atTop (𝓝 (13 * EU))
  obtain ⟨n,h⟩ := (O.and (t.eventually (eventually_lt_nhds H.2.2.2.2.2.2.2.2.2.2.2.1))).exists
  --> n : ℕ
  --> h : (∀ a < 5, ∀ b < 5, a / 3 = b / 3 → OV (g a n) (g b n) = if a = b then 1 else 0) ∧ (13 * EA fun x => g x n) < -6845.302
  exact ⟨(g · n),fun a h => (A a h).gd n,h⟩
end
noncomputable section
open MeasureTheory Set Real Filter Topology
open Numerics
set_option maxHeartbeats 1000000
def ob (f : ℝ → ℝ) (m : Fin 4) (x : Space) := f ‖x‖*cY m*Y m (un x)
lemma obr (f m) {r : ℝ} {w : Space} (p : 0<r) (h : ‖w‖=1) : ob f m (r•w)=f r*cY m*Y m w := by rw [ob,nsm p h,uns p h]
lemma Good.oz {f} (h : Good f) (m x) (l : RR<‖x‖) : ob f m x=0 := by simp [ob,h.e _ l.le]
lemma Good.oc {f} (h : Good f) (m) : HasCompactSupport (ob f m) := bcs RR (h.oz m)
lemma Good.os {f} (h : Good f) (m) : Sm (ob f m) := by
  rw [contDiff_iff_contDiffAt]; intro x
  --> x : Space  ⊢ ContDiffAt ℝ (↑⊤) (ob f m) x
  by_cases z : x=0
  --> z : x = 0
  · subst z; /-> ⊢ ContDiffAt ℝ (↑⊤) (ob f m) 0 -/ exact (contDiffAt_const (c:=(0:ℝ))).congr_of_eventuallyEq ((tendsto_norm_zero.eventually h.z).mono fun x e => by simp [ob,e])
  --> z : ¬x = 0
  have n : ContDiffAt ℝ (⊤:ℕ∞) (fun x:Space => ‖x‖) x := contDiffAt_norm ℝ z
  exact ((h.sm.contDiffAt.comp x n).mul contDiffAt_const).mul ((Ys m).contDiffAt.comp x ((n.inv (by simpa)).smul contDiffAt_id))
lemma obS (f g m n) {r : ℝ} (p : 0<r) : S (fun w => ob f m (r•w)*ob g n (r•w))=if m=n then f r*g r/(4*π) else 0 := by
  rw [Sc (g:=fun w => f r*g r*(cY m*cY n)*(Y m w*Y n w)) fun w h => by simp only [obr _ _ p h]; ring,Smul,← NN,YY]
  --> ⊢ (f r * g r * (cY m * cY n) * if m = n then 1 / gg m else 0) = if m = n then f r * g r / (4 * π) else 0
  split_ifs with e
  --> e : m = n  ⊢ f r * g r * (cY m * cY n) * (1 / gg m) = f r * g r / (4 * π)
  · rw [e,← sq,cY2]; have := ggp n; /-> this : 0 < gg n  ⊢ f r * g r * (gg n / (4 * π)) * (1 / gg n) = f r * g r / (4 * π) -/ field_simp
  --> e : ¬m = n  ⊢ f r * g r * (cY m * cY n) * 0 = 0
  · simp
lemma obO {f g} (a : Good f) (b : Good g) (m n) : ∫ x,ob f m x*ob g n x=if m=n then OV f g else 0 := by
  rw [polarR RRp.le (((a.os m).mul (b.os n)).continuous.integrable_of_hasCompactSupport (b.oc n).mul_left) (g:=fun r => if m=n then r^2*(f r*g r) else 0) (fun x h => by simp [a.oz m x h])]
  --> ⊢ (∫ (r : ℝ) in 0..RR, if m = n then r ^ 2 * (f r * g r) else 0) = if m = n then OV f g else 0
  · split_ifs <;> simp [OV]
  --> ⊢ ∀ (r : ℝ), 0 < r → r < RR → (4 * π * r ^ 2 * S fun w => ob f m (r • w) * ob g n (r • w)) = if m = n then r ^ 2 * (f r * g r) else 0
  intro r p _; rw [obS _ _ _ _ p]; split_ifs; field_simp; /-> r : ℝ;  p : 0 < r;  a✝ : r < RR;  h✝ : ¬m = n  ⊢ 4 * π * r ^ 2 * 0 = 0 -/ simp
lemma obH {f} (a : Good f) (m) : (∫ x,gr (ob f m) x)-18*∫ x,ob f m x^2/‖x‖=HH (ll m) f := by
  have h := a.os m; have c := h.continuous_fderiv (by simp); have c' := h.continuous
  --> h : ContDiff ℝ (↑⊤) (ob f m);  c : Continuous (fderiv ℝ (ob f m));  c' : Continuous (ob f m)
  have cf := a.sm.continuous; have cd := a.sm.continuous_deriv (by simp)
  --> cf : Continuous f;  cd : Continuous (deriv f)
  have i1 : Integrable (gr (ob f m)) := integrable_finset_sum _ fun k _ => ((c.clm_apply continuous_const).memLp_of_hasCompactSupport ((a.oc m).fderiv_apply ℝ _)).integrable_sq.div_const _
  have i2 := int1c (h.pow 2).continuous (cs2 (a.oc m)) 0
  --> i2 : Integrable (fun x => ob f m x ^ 2 / ‖x - 0‖) volume
  simp only [sub_zero] at i2
  --> i2 : Integrable (fun x => ob f m x ^ 2 / ‖x‖) volume
  rw [polarR RRp.le i1 (g:=fun r => r^2/2*deriv f r^2+ll m*f r^2),polarR RRp.le i2 (g:=fun r => r*f r^2) (fun x h => by simp [a.oz m x h])]
  --> ⊢ (∫ (r : ℝ) in 0..RR, r ^ 2 / 2 * deriv f r ^ 2 + ↑(ll m) * f r ^ 2) - 18 * ∫ (r : ℝ) in 0..RR, r * f r ^ 2 = HH (↑(ll m)) f
  · have k := intervalIntegral.integral_eq_sub_of_hasDerivAt (a:=0) (b:=RR) (fun r _ => ((hasDerivAt_id' r).fun_mul ((dd a.sm r).fun_mul (dd a.sm r))).div_const 2) (by ic)
    --> k : ∫ (y : ℝ) in 0..RR, (1 * (f y * f y) + y * (deriv f y * f y + f y * deriv f y)) / 2 = RR * (f RR * f RR) / 2 - 0 * (f 0 * f 0) / 2
    conv at k => rhs; simp [a.e RR le_rfl]
    --> k : ∫ (y : ℝ) in 0..RR, (1 * (f y * f y) + y * (deriv f y * f y + f y * deriv f y)) / 2 = 0
    symm; rw [← sub_eq_zero]; refine Eq.trans ?_ k
    --> ⊢ HH (↑(ll m)) f - (… - …) = ∫ (y : ℝ) in 0..RR, (1 * (f y * f y) + y * (deriv f y * f y + f y * deriv f y)) / 2
    unfold HH du
    --> ⊢ (∫ (r : ℝ) in 0..RR, 1 / 2 * ((f r + r * deriv f r) * (f r + r * deriv f r)) + (↑(ll m) - 18 * r) * (f r * f r)) - … = …
    rw [← intervalIntegral.integral_const_mul,← intervalIntegral.integral_sub (by ic) (by ic),← intervalIntegral.integral_sub (by ic) (by ic)]
    --> ⊢ ∫ (x : ℝ) in 0..RR, 1 / 2 * ((f x + x * deriv f x) * (f x + x * deriv f x)) + (↑(ll m) - 18 * x) * (f x * f x) - (x ^ 2 / 2 * deriv f x ^ 2 + ↑(ll m) * f x ^ 2 - 18 * (x * f x ^ 2)) = …
    congr 1; ext r; /-> r : ℝ  ⊢ 1 / 2 * ((f r + r * deriv f r) * (f r + r * deriv f r)) + (↑(ll m) - 18 * r) * (f r * f r) - (r ^ 2 / 2 * deriv f r ^ 2 + ↑(ll m) * f r ^ 2 - 18 * (r * f r ^ 2)) = (1 * (f r * f r) + r * (deriv f r * f r + f r * deriv f r)) / 2 -/ ring
  --> ⊢ ∀ (r : ℝ), 0 < r → r < RR → (4 * π * r ^ 2 * S fun w => ob f m (r • w) ^ 2 / ‖r • w‖) = r * f r ^ 2
  · intro r p _
    --> r : ℝ;  p : 0 < r;  a✝ : r < RR
    rw [Sc (g:=fun w => r⁻¹*(ob f m (r•w)*ob f m (r•w))) fun w h => by rw [nsm p h]; ring,Smul,obS _ _ _ _ p,if_pos rfl]; /-> ⊢ 4 * π * r ^ 2 * (r⁻¹ * (f r * f r / (4 * π))) = r * f r ^ 2 -/ field_simp
  --> ⊢ ∀ (x : Space), RR < ‖x‖ → gr (ob f m) x = 0
  · intro x l
    --> x : Space;  l : RR < ‖x‖
    have : ob f m=ᶠ[𝓝 x] fun _ => 0 := (continuous_norm.continuousAt.eventually (eventually_gt_nhds l)).mono (a.oz m)
    --> this : ob f m =ᶠ[𝓝 x] fun x => 0
    simp [gr,this.fderiv_eq]
  --> ⊢ ∀ (r : ℝ), 0 < r → r < RR → (4 * π * r ^ 2 * S fun w => gr (ob f m) (r • w)) = r ^ 2 / 2 * deriv f r ^ 2 + ↑(ll m) * f r ^ 2
  intro r p _
  --> r : ℝ;  p : 0 < r;  a✝ : r < RR
  have d : DD (fun w => ob f m (r•w)) (fun w => ob f m (r•w))=f r^2*cY m^2*DD (Y m) (Y m) := by
    unfold DD; rw [← Smul]; apply Sc; intro w hw
    --> w : Space;  hw : ‖w‖ = 1
    --> ⊢ ∑ k, L k (fun w => ob f m (r • w)) w * L k (fun w => ob f m (r • w)) w = f r ^ 2 * cY m ^ 2 * ∑ k, L k (Y m) w * L k (Y m) w
    rw [Finset.mul_sum]; refine Finset.sum_congr rfl fun k _ => ?_
    --> k : Fin 3;  x✝ : k ∈ Finset.univ  ⊢ … = f r ^ 2 * cY m ^ 2 * (L k (Y m) w * L k (Y m) w)
    have := Ld (f:=fun w => ob f m (r•w)) (by fun_prop) k w
    --> this : HasDerivAt (fun t => ob f m (r • rot k t w)) (L k (fun w => ob f m (r • w)) w) 0
    simp only [fun t => obr f m p ((rotn k t w).trans hw)] at this
    --> this : HasDerivAt (fun t => f r * cY m * Y m (rot k t w)) (L k (fun w => ob f m (r • w)) w) 0
    rw [this.unique ((Ld (Ys m) k w).const_mul _)]; /-> ⊢ f r * cY m * L k (Y m) w * (f r * cY m * L k (Y m) w) = f r ^ 2 * cY m ^ 2 * (L k (Y m) w * L k (Y m) w) -/ ring
  rw [mul_assoc,grS h,d,YD (Ys m),Sc (g:=fun w => deriv f r^2*cY m^2*(Y m w*Y m w)),Smul,← NN,YY,if_pos rfl,cY2]
  --> ⊢ 4 * π * (r ^ 2 / 2 * (deriv f r ^ 2 * (gg m / (4 * π)) * (1 / gg m)) + 1 / 2 * (f r ^ 2 * (gg m / (4 * π)) * (2 * ↑(ll m) * (1 / gg m)))) = …
  · have := ggp m; field_simp
  --> ⊢ ∀ (w : Space), ‖w‖ = 1 → (fderiv ℝ (ob f m) (r • w)) w ^ 2 = deriv f r ^ 2 * cY m ^ 2 * (Y m w * Y m w)
  intro w hw
  --> w : Space;  hw : ‖w‖ = 1
  rw [(radD h r w).unique ((((dd a.sm r).mul_const (cY m)).mul_const (Y m w)).congr_of_eventuallyEq ((eventually_gt_nhds p).mono fun s q => obr f m q hw))]; /-> ⊢ (deriv f r * cY m * Y m w) ^ 2 = deriv f r ^ 2 * cY m ^ 2 * (Y m w * Y m w) -/ ring
structure Rad (f : ℝ → ℝ) : Prop where
  c : Continuous f
  z : ∀ r,RR<r → f r=0
lemma Rad.cn {f} (h : Rad f) : Continuous fun x:Space => f ‖x‖ := h.c.comp continuous_norm
lemma Rad.cs {f} (h : Rad f) : HasCompactSupport fun x:Space => f ‖x‖ := bcs RR fun _ => h.z _
lemma Good.rad {f g} (a : Good f) (b : Good g) : Rad fun r => f r*g r := ⟨(a.sm.mul b.sm).continuous,fun r h => by simp [a.e r h.le]⟩
lemma Rad.far {f} (h : Rad f) (c y : Space) (l : RR≤‖y-c‖) : ∫ x,f ‖x-c‖/‖x-y‖=(∫ r in 0..RR,4*π*r^2*f r)/‖y-c‖ := by
  rw [← integral_add_right_eq_self _ c]; simp only [add_sub_cancel_right]; simp only [← sub_sub_eq_add_sub]
  --> ⊢ ∫ (x : Space), f ‖x‖ / ‖x - (y - c)‖ ∂volume = (∫ (r : ℝ) in 0..RR, 4 * π * r ^ 2 * f r) / ‖y - c‖
  generalize y-c=v at *
  --> v : Space;  l : RR ≤ ‖v‖
  --> ⊢ ∫ (x : Space), f ‖x‖ / ‖x - v‖ ∂volume = (∫ (r : ℝ) in 0..RR, 4 * π * r ^ 2 * f r) / ‖v‖
  rw [← intervalIntegral.integral_div]
  --> ⊢ ∫ (x : Space), f ‖x‖ / ‖x - v‖ ∂volume = ∫ (x : ℝ) in 0..RR, 4 * π * x ^ 2 * f x / ‖v‖
  refine polarR RRp.le (int1c h.cn h.cs v) (fun x l => by simp [h.z _ l]) fun r p q => ?_
  --> r : ℝ;  p : 0 < r;  q : r < RR
  --> ⊢ (4 * π * r ^ 2 * S fun w => f ‖r • w‖ / ‖r • w - v‖) = 4 * π * r ^ 2 * f r / ‖v‖
  rw [Sc (g:=fun w => f r*‖v-r•w‖⁻¹) fun w h => by rw [nsm p h,norm_sub_rev]; rfl,Smul,newton _ p,max_eq_left (by linarith)]; /-> ⊢ 4 * π * r ^ 2 * (f r * ‖v‖⁻¹) = 4 * π * r ^ 2 * f r / ‖v‖ -/ ring
lemma multi {r s : ℝ} (a : 0<r) (b : 0<s) (ne : s≠r) {e : Space} (he : ‖e‖=1) {l} (hl : l<3) : r^2*s^2*S (fun w => inner ℝ e w^l/‖r•e-s•w‖)=∑ k∈Finset.range 3,co l k*(k1 k (r,s)+k1 k (s,r)) := by
  let g (d : ℝ) := ((r^2+s^2-d^2)/(2*r*s))^l
  rw [Sc (g:=fun w => g ‖r•e-s•w‖/‖r•e-s•w‖) fun w hw => by
    --> w : Space;  hw : ‖w‖ = 1  ⊢ inner ℝ e w ^ l / ‖r • e - s • w‖ = g ‖r • e - s • w‖ / ‖r • e - s • w‖
    simp only [g]; congr 2; rw [norm_sub_sq_real,nsm a he,nsm b hw,real_inner_smul_left,real_inner_smul_right]; field_simp; ring,shell a b he (by fun_prop)]
  --> ⊢ r ^ 2 * s ^ 2 * ((∫ (t : ℝ) in |r - s|..r + s, g t) / (2 * r * s)) = …
  rw [ipoly (abs_le.2 ⟨by linarith,by linarith⟩) (((r^2+s^2)/(2*r*s))^l) 0 (-l*((r^2+s^2)/(2*r*s))^(l-1)/(2*r*s)) 0 (l*(l-1)/2/(2*r*s)^2) fun x _ _ => by simp only [g]; /-> x : ℝ;  x✝¹ : |r - s| < x;  x✝ : x ≤ r + s  ⊢ ((r ^ 2 + s ^ 2 - x ^ 2) / (2 * r * s)) ^ l = ((r ^ 2 + s ^ 2) / (2 * r * s)) ^ l + 0 * x + -↑l * ((r ^ 2 + s ^ 2) / (2 * r * s)) ^ (l - 1) / (2 * r * s) * x ^ 2 + 0 * x ^ 3 + ↑l * (↑l - 1) / 2 / (2 * r * s) ^ 2 * x ^ 4 -/ interval_cases l <;> norm_num <;> ring]
  --> ⊢ r ^ 2 * s ^ 2 * ((((r ^ 2 + s ^ 2) / (2 * r * s)) ^ l * (r + s - |r - s|) + 0 * ((r + s) ^ 2 - |r - s| ^ 2) / 2 + -↑l * ((r ^ 2 + s ^ 2) / (2 * r * s)) ^ (l - 1) / (2 * r * s) * ((r + s) ^ 3 - |r - s| ^ 3) / 3 + 0 * ((r + s) ^ 4 - |r - s| ^ 4) / 4 + ↑l * (↑l - 1) / 2 / (2 * r * s) ^ 2 * ((r + s) ^ 5 - |r - s| ^ 5) / 5) / (2 * r * s)) = …
  rcases ne.lt_or_gt with h|h
  --> h : s < r
  · rw [abs_of_pos (by linarith)]; /-> ⊢ r ^ 2 * s ^ 2 * ((((r ^ 2 + s ^ 2) / (2 * r * s)) ^ l * (r + s - (r - s)) + 0 * ((r + s) ^ 2 - (r - s) ^ 2) / 2 + … * ((r + s) ^ 3 - (r - s) ^ 3) / 3 + 0 * ((r + s) ^ 4 - (r - s) ^ 4) / 4 + ↑l * (↑l - 1) / 2 / (2 * r * s) ^ 2 * ((r + s) ^ 5 - (r - s) ^ 5) / 5) / (2 * r * s)) = … -/ interval_cases l <;> simp [Finset.sum_range_succ,co,k1,h,h.not_gt] <;> field_simp <;> ring
  --> h : r < s
  · rw [abs_of_neg (by linarith)]; /-> ⊢ r ^ 2 * s ^ 2 * ((((r ^ 2 + s ^ 2) / (2 * r * s)) ^ l * (r + s - -(r - s)) + 0 * ((r + s) ^ 2 - (-(r - s)) ^ 2) / 2 + … * ((r + s) ^ 3 - (-(r - s)) ^ 3) / 3 + 0 * ((r + s) ^ 4 - (-(r - s)) ^ 4) / 4 + ↑l * (↑l - 1) / 2 / (2 * r * s) ^ 2 * ((r + s) ^ 5 - (-(r - s)) ^ 5) / 5) / (2 * r * s)) = … -/ interval_cases l <;> simp [Finset.sum_range_succ,co,k1,h,h.not_gt] <;> field_simp <;> ring
def KT (l : ℕ) (f g : ℝ → ℝ) (p : Space × Space) := inner ℝ (un p.1) (un p.2)^l*(f ‖p.1‖*g ‖p.2‖/‖p.1-p.2‖)/(4*π)^2
def HI (f : Space × Space → ℝ) (v : ℝ) := Integrable f (volume.prod volume) ∧ ∫ p,f p ∂volume.prod volume=v
lemma HI.mul {f v} (h : HI f v) (c) : HI (fun p => c*f p) (c*v) := ⟨h.1.const_mul c,by rw [integral_const_mul,h.2]⟩
lemma HI.sub {f v g w} (h : HI f v) (k : HI g w) : HI (fun p => f p-g p) (v-w) := ⟨h.1.sub k.1,by rw [integral_sub h.1 k.1,h.2,k.2]⟩
lemma HIsum {ι} {s : Finset ι} {f : ι → Space × Space → ℝ} {v : ι → ℝ} (h : ∀ i∈s,HI (f i) (v i)) : HI (fun p => ∑ i∈s,f i p) (∑ i∈s,v i) := …  -- left out, as it's much like another proof
lemma KTI {f g} (a : Rad f) (b : Rad g) (l) (hl : l<3) : HI (KT l f g) (XX l f g) := by
  have B (x y) : ‖inner ℝ (un x) (un y)^l‖≤1 := by
    rw [norm_pow]; /-> ⊢ ‖inner ℝ (un x) (un y)‖ ^ l ≤ 1 -/ exact pow_le_one₀ (norm_nonneg _) ((norm_inner_le_norm _ _).trans (mul_le_one₀ (un1 x) (norm_nonneg _) (un1 y)))
  have I : Integrable (KT l f g) (volume.prod volume) := ((int2 a.cn b.cn a.cs b.cs).bdd_mul (f:=fun p:Space × Space => inner ℝ (un p.1) (un p.2)^l) (Measurable.aestronglyMeasurable (by fun_prop)) (.of_forall fun p => B _ _)).div_const _
  refine ⟨I,?_⟩
  --> ⊢ ∫ (p : Space × Space), KT l f g p ∂volume.prod volume = XX l f g
  let T (k : ℕ) (p : ℝ × ℝ) := co l k*(f p.1*g p.2*k1 k p+g p.2*f p.1*k1 k p.swap)
  have i1 (k) := ((BCc f a.c).ri (BCc g b.c) k).1
  --> i1 : ∀ (k : ℕ), Integrable (fun p => f p.1 * g p.2 * k1 k p) (mR.prod mR)
  have i2 (k) := ((BCc g b.c).ri (BCc f a.c) k).1.swap
  --> i2 : ∀ (k : ℕ), Integrable ((fun p => g p.1 * f p.2 * k1 k p) ∘ Prod.swap) (mR.prod mR)
  have i (k) : Integrable (T k) (mR.prod mR) := ((i1 k).add (i2 k)).const_mul _
  trans ∫ p,∑ k∈Finset.range 3,T k p ∂mR.prod mR; swap
  --> ⊢ ∫ (p : ℝ × ℝ), ∑ k ∈ Finset.range 3, T k p ∂mR.prod mR = XX l f g
  · rw [integral_finset_sum _ fun k _ => i k]; refine Finset.sum_congr rfl fun k _ => ?_
    --> k : ℕ;  x✝ : k ∈ Finset.range 3  ⊢ ∫ (a : ℝ × ℝ), T k a ∂mR.prod mR = co l k * (RI k f g + RI k g f)
    simp only [T]; rw [integral_const_mul,integral_add (i1 k) (by exact i2 k)]; congr 2
    --> ⊢ ∫ (a : ℝ × ℝ), g a.2 * f a.1 * k1 k a.swap ∂mR.prod mR = RI k g f
    exact integral_prod_swap (fun p => g p.1*f p.2*k1 k p)
  --> ⊢ ∫ (p : Space × Space), KT l f g p ∂volume.prod volume = ∫ (p : ℝ × ℝ), ∑ k ∈ Finset.range 3, T k p ∂mR.prod mR
  rw [integral_prod _ I,integral_prod _ (integrable_finset_sum _ fun k _ => i k),← mRi]
  --> ⊢ ∫ (x : Space) (y : Space), KT l f g (x, y) = ∫ (r : ℝ) in 0..RR, ∫ (y : ℝ), ∑ i ∈ Finset.range 3, T i (r, y) ∂mR
  refine polarR RRp.le I.integral_prod_left (fun x h => by simp [KT,a.z _ h]) fun r p _ => ?_
  --> r : ℝ;  p : 0 < r;  x✝ : r < RR
  --> ⊢ (4 * π * r ^ 2 * S fun w => ∫ (y : Space), KT l f g (r • w, y)) = …
  rw [Sc (g:=fun _ => (∫ s,∑ k∈Finset.range 3,T k (r,s) ∂mR)/(4*π*r^2)),Sconst]; /-> ⊢ 4 * π * r ^ 2 * ((∫ (s : ℝ), ∑ k ∈ Finset.range 3, T k (r, s) ∂mR) / (4 * π * r ^ 2)) = … -/ field_simp
  --> ⊢ ∀ (w : Space), ‖w‖ = 1 → ∫ (y : Space), KT l f g (r • w, y) = (∫ (s : ℝ), ∑ k ∈ Finset.range 3, T k (r, s) ∂mR) / (4 * π * r ^ 2)
  intro e he
  --> e : Space;  he : ‖e‖ = 1
  --> ⊢ ∫ (y : Space), KT l f g (r • e, y) = (∫ (s : ℝ), ∑ k ∈ Finset.range 3, T k (r, s) ∂mR) / (4 * π * r ^ 2)
  have K : Integrable fun y => KT l f g (r•e,y) := by
    refine ((((int1c b.cn b.cs (r•e)).const_mul (f ‖r•e‖)).bdd_mul (f:=fun y => inner ℝ (un (r•e)) (un y)^l) (Measurable.aestronglyMeasurable (by fun_prop)) (.of_forall fun p => B _ _)).div_const ((4*π)^2)).congr (.of_forall fun y => ?_)
    --> y : Space
    --> ⊢ (fun x => inner ℝ (un (r • e)) (un x) ^ l * (f ‖r • e‖ * (g ‖x‖ / ‖x - r • e‖)) / (4 * π) ^ 2) y = (fun y => KT l f g (r • e, y)) y
    simp only [KT,norm_sub_rev y,mul_div_assoc]
  rw [polarR RRp.le K (g:=fun s => 4*π*s^2*(f r*g s/(4*π)^2*S fun w => inner ℝ e w^l/‖r•e-s•w‖)) (fun x h => by simp [KT,b.z _ h]) fun s q _ => by
    --> s : ℝ;  q : 0 < s;  x✝ : s < RR
    --> ⊢ (4 * π * s ^ 2 * S fun w => KT l f g (r • e, s • w)) = 4 * π * s ^ 2 * (f r * g s / (4 * π) ^ 2 * S fun w => inner ℝ e w ^ l / ‖r • e - s • w‖)
    congr 1; rw [← Smul]; apply Sc; intro w hw; simp only [KT,nsm p he,nsm q hw,uns p he,uns q hw]; ring,mRi,← integral_div]
  --> ⊢ ∫ (r_1 : ℝ), 4 * π * r_1 ^ 2 * (f r * g r_1 / (4 * π) ^ 2 * S fun w => inner ℝ e w ^ l / ‖r • e - r_1 • w‖) ∂mR = ∫ (a : ℝ), (∑ k ∈ Finset.range 3, T k (r, a)) / (4 * π * r ^ 2) ∂mR
  apply integral_congr_ae
  --> ⊢ (fun a => 4 * π * a ^ 2 * (f r * g a / (4 * π) ^ 2 * S fun w => inner ℝ e w ^ l / ‖r • e - a • w‖)) =ᵐ[mR] fun a => …
  filter_upwards [mRa,Measure.ae_ne mR r] with s q ne
  --> s : ℝ;  q : 0 < s ∧ s < RR;  ne : s ≠ r
  --> ⊢ 4 * π * s ^ 2 * (f r * g s / (4 * π) ^ 2 * S fun w => inner ℝ e w ^ l / ‖r • e - s • w‖) = (∑ k ∈ Finset.range 3, T k (r, s)) / (4 * π * r ^ 2)
  have : ∑ k∈Finset.range 3,T k (r,s)=f r*g s*∑ k∈Finset.range 3,co l k*(k1 k (r,s)+k1 k (s,r)) := by
    rw [Finset.mul_sum]; congr! 1; simp only [T,Prod.swap]; /-> a✝ : x✝ ∈ Finset.range 3  ⊢ co l x✝ * (f r * g s * k1 x✝ (r, s) + g s * f r * k1 x✝ (s, r)) = f r * g s * (co l x✝ * (k1 x✝ (r, s) + k1 x✝ (s, r))) -/ ring
  rw [this,← multi p q.1 ne he hl]; /-> ⊢ … = f r * g s * (r ^ 2 * s ^ 2 * S fun w => inner ℝ e w ^ l / ‖r • e - s • w‖) / (4 * π * r ^ 2) -/ field_simp
def ra : Fin 9 → ℕ := ![0,1,2,3,3,3,4,4,4]
def am : Fin 9 → Fin 4 := ![0,0,0,1,2,3,1,2,3]
lemma ra5 : ∀ i,ra i<5 := by decide
def ao (f : ℕ → ℝ → ℝ) (i : Fin 9) := ob (f (ra i)) (am i)
def rho (f : ℕ → ℝ → ℝ) (r : ℝ) := ∑ a∈Finset.range 5,dg a/(4*π)*(f a r*f a r)
lemma gam (f x y) : ∑ i,ao f i x*ao f i y=∑ a∈Finset.range 5,dg a/(4*π)*(f a ‖x‖*f a ‖y‖)*inner ℝ (un x) (un y)^(a/3) := by
  have this (g m) : ob g m x*ob g m y=gg m/(4*π)*(g ‖x‖*g ‖y‖)*(Y m (un x)*Y m (un y)) := by rw [← cY2,ob,ob]; /-> ⊢ g ‖x‖ * cY m * Y m (un x) * (g ‖y‖ * cY m * Y m (un y)) = cY m ^ 2 * (g ‖x‖ * g ‖y‖) * (Y m (un x) * Y m (un y)) -/ ring
  simp only [ao,this]
  --> ⊢ ∑ i, gg (am i) / (4 * π) * (f (ra i) ‖x‖ * f (ra i) ‖y‖) * (Y (am i) (un x) * Y (am i) (un y)) = …
  simp [Fin.sum_univ_succ,Finset.sum_range_succ,ra,am,gg,ll,Y,dg,PiLp.inner_apply]; ring
lemma prS (u v : Fin 9 → Space → ℝ) (p) : ∑ i,∑ j,pr 2 1 (u i) (v j) p=(2*((∑ i,u i p.1^2)*∑ j,v j p.2^2)-(∑ i,u i p.1*u i p.2)*∑ j,v j p.1*v j p.2)/‖p.1-p.2‖ := by
  rw [Finset.sum_mul_sum,Finset.sum_mul_sum]; simp only [Finset.mul_sum,← Finset.sum_sub_distrib,Finset.sum_div,pr]; s2; /-> i✝ : Fin 9;  x✝¹ : i✝ ∈ Finset.univ;  j✝ : Fin 9;  x✝ : j✝ ∈ Finset.univ  ⊢ 2 * (u i✝ p.1 ^ 2 * v j✝ p.2 ^ 2 / ‖p.1 - p.2‖) - 1 * (u i✝ p.1 * v j✝ p.1 * (u i✝ p.2 * v j✝ p.2) / ‖p.1 - p.2‖) = (2 * (u i✝ p.1 ^ 2 * v j✝ p.2 ^ 2) - u i✝ p.1 * u i✝ p.2 * (v j✝ p.1 * v j✝ p.2)) / ‖p.1 - p.2‖ -/ ring
lemma upper {f : ℕ → ℝ → ℝ} (G : ∀ a<5,Good (f a)) (O : ∀ a<5,∀ b<5,a/3=b/3 → OV (f a) (f b)=if a=b then 1 else 0) : ∃ ψ,(molecule 234 117 nuclei).IsState ψ ∧ (molecule 234 117 nuclei).energy ψ=13*EA f := by
  have g (i) := G _ (ra5 i)
  --> g : ∀ (i : Fin 9), Good (f (ra i))
  have G' {a} (h : a∈Finset.range 5) := G a (Finset.mem_range.1 h)
  --> G' : ∀ {a : ℕ}, a ∈ Finset.range 5 → Good (f a)
  have den (x) : ∑ i,ao f i x^2=rho f ‖x‖ := by
    simp only [sq,gam]; refine Finset.sum_congr rfl fun a h => ?_
    --> a : ℕ;  h : a ∈ Finset.range 5
    --> ⊢ dg a / (4 * π) * (f a ‖x‖ * f a ‖x‖) * inner ℝ (un x) (un x) ^ (a / 3) = dg a / (4 * π) * (f a ‖x‖ * f a ‖x‖)
    by_cases z : x=0
    --> z : x = 0
    · simp [z,(G' h).z.self_of_nhds]
    --> z : ¬x = 0
    · rw [real_inner_self_eq_norm_sq]; /-> ⊢ dg a / (4 * π) * (f a ‖x‖ * f a ‖x‖) * (‖un x‖ ^ 2) ^ (a / 3) = dg a / (4 * π) * (f a ‖x‖ * f a ‖x‖) -/ simp [un,norm_smul,z]
  have rr : Rad (rho f) := ⟨continuous_finset_sum _ fun a h => ((G' h).rad (G' h)).c.const_mul _,fun r l => Finset.sum_eq_zero fun a h => by simp [(G' h).e r l.le]⟩
  have r9 : ∫ r in 0..RR,4*π*r^2*rho f r=9 := by
    trans ∑ a∈Finset.range 5,dg a*OV (f a) (f a)
    --> ⊢ ∫ (r : ℝ) in 0..RR, 4 * π * r ^ 2 * rho f r = ∑ a ∈ Finset.range 5, dg a * OV (f a) (f a)
    · simp only [rho,Finset.mul_sum,OV]
      --> ⊢ ∫ (r : ℝ) in 0..RR, ∑ i ∈ Finset.range 5, 4 * π * r ^ 2 * (dg i / (4 * π) * (f i r * f i r)) = ∑ a ∈ Finset.range 5, dg a * ∫ (r : ℝ) in 0..RR, r ^ 2 * (f a r * f a r)
      rw [intervalIntegral.integral_finset_sum fun a h => by have := (G' h).sm.continuous; /-> a : ℕ;  h : a ∈ Finset.range 5;  this : Continuous (f a)  ⊢ IntervalIntegrable (fun r => 4 * π * r ^ 2 * (dg a / (4 * π) * (f a r * f a r))) volume 0 RR -/ ic]
      --> ⊢ ∑ i ∈ Finset.range 5, ∫ (x : ℝ) in 0..RR, 4 * π * x ^ 2 * (dg i / (4 * π) * (f i x * f i x)) = …
      congr! 1; rw [← intervalIntegral.integral_const_mul]; congr 1; ext r; /-> x✝ : ℕ;  a✝ : x✝ ∈ Finset.range 5;  r : ℝ  ⊢ 4 * π * r ^ 2 * (dg x✝ / (4 * π) * (f x✝ r * f x✝ r)) = dg x✝ * (r ^ 2 * (f x✝ r * f x✝ r)) -/ field_simp
    --> ⊢ ∑ a ∈ Finset.range 5, dg a * OV (f a) (f a) = 9
    · norm_num [Finset.sum_range_succ,O,dg]
  have R : RR=227/64 := rfl
  have sep (x) {A B} (h : A≠B) : RR<‖x-nc A‖ ∨ RR<‖x-nc B‖ := by by_contra! k; /-> k : ‖x - nc A‖ ≤ RR ∧ ‖x - nc B‖ ≤ RR  ⊢ False -/ linarith [ncx x h,k.1,k.2]
  have az {x} (h : RR<‖x‖) (i) : ao f i x=0 := (g i).oz _ x h
  have far {A B} (h : A≠B) : ∫ x,rho f ‖x-nc A‖/‖x-nc B‖=9/‖nc A-nc B‖ := by
    rw [rr.far _ _ (by linarith [ncd _ _ h.symm]),r9,norm_sub_rev]
  let χ (A : Fin 13) (i : Fin 9) (x : Space) := ao f i (x-nc A)
  have sm (A i) : Sm (χ A i) := ((g i).os _).comp (by fun_prop)
  have cs (A i) : HasCompactSupport (χ A i) := ((g i).oc (am i)).comp_homeomorph (Homeomorph.subRight (nc A))
  obtain ⟨ψ,st,en⟩ := rhf (finProdFinEquiv (m:=13) (n:=9)).symm (fun p => χ p.1 p.2) (fun _ => sm _ _) (fun _ => cs _ _) (by
    --> ⊢ ∀ (i j : Fin 13 × Fin 9), ∫ (x : Space), χ i.1 i.2 x * χ j.1 j.2 x = if i = j then 1 else 0
    rintro ⟨A,i⟩ ⟨B,j⟩; simp only [χ,Prod.mk.injEq]
    --> A : Fin 13;  i : Fin 9;  B : Fin 13;  j : Fin 9
    --> ⊢ ∫ (x : Space), ao f i (x - nc A) * ao f j (x - nc B) = if A = B ∧ i = j then 1 else 0
    by_cases e : A=B
    --> e : A = B
    · subst e; rw [integral_sub_right_eq_self (fun x => ao f i x*ao f j x)]; unfold ao; rw [obO (g i) (g j)]
      --> ⊢ (if am i = am j then OV (f (ra i)) (f (ra j)) else 0) = if A = A ∧ i = j then 1 else 0
      have k : ∀ i j,am i=am j → ra i/3=ra j/3 ∧ (ra i=ra j ↔ i=j) := by decide
      by_cases m : am i=am j
      --> m : am i = am j
      · simp [m,O _ (ra5 i) _ (ra5 j) (k i j m).1,(k i j m).2]
      --> m : ¬am i = am j
      · rw [if_neg m,if_neg fun h => m (congrArg am h.2)]
    --> e : ¬A = B
    · rw [if_neg (by simp [e])]; refine integral_eq_zero_of_ae (.of_forall fun x => ?_)
      --> x : Space  ⊢ (fun x => ao f i (x - nc A) * ao f j (x - nc B)) x = 0 x
      rcases sep x e with h|h <;> simp [az h])
  --> ψ : (Fin 234 → Space) → ℝ;  st : (molecule 234 117 nuclei).IsState ψ
  --> en : (molecule 234 117 nuclei).energy ψ = 2 * ∑ i, one1 (χ i.1 i.2) + ∑ i, ∑ j, PR 2 1 (χ i.1 i.2) (χ j.1 j.2) + nuclearRepulsion nuclei
  refine ⟨ψ,st,en.trans ?_⟩
  --> ⊢ 2 * ∑ i, one1 (χ i.1 i.2) + ∑ i, ∑ j, PR 2 1 (χ i.1 i.2) (χ j.1 j.2) + nuclearRepulsion nuclei = 13 * EA f
  have two (A B) : ∑ i,∑ j,PR 2 1 (χ A i) (χ B j)=162*(1/‖nc A-nc B‖)+if A=B then E2 f else 0 := by
    have I : HI _ (∑ i,∑ j,PR 2 1 (χ A i) (χ B j)) := HIsum fun i _ => HIsum (f:=fun j => pr 2 1 (χ A i) (χ B j)) fun j _ => ⟨prI (sm _ _).continuous (sm _ _).continuous (cs _ _) (cs _ _) 2 1,rfl⟩
    --> I : HI (fun p => ∑ i, ∑ i_1, pr 2 1 (χ A i) (χ B i_1) p) (∑ i, ∑ j, PR 2 1 (χ A i) (χ B j))
    rw [← I.2,integral_prod _ I.1]; simp only [prS,χ,den]
    --> ⊢ ∫ (x : Space) (y : Space), (2 * (rho f ‖x - nc A‖ * rho f ‖y - nc B‖) - (∑ x_1, ao f x_1 (x - nc A) * ao f x_1 (y - nc A)) * ∑ x_1, ao f x_1 (x - nc B) * ao f x_1 (y - nc B)) / ‖x - y‖ = …
    split_ifs with e
    --> e : A = B  ⊢ … = 162 * (1 / ‖nc A - nc B‖) + E2 f
    · subst e
      --> I : HI (fun p => ∑ i, ∑ i_1, pr 2 1 (χ A i) (χ A i_1) p) (∑ i, ∑ j, PR 2 1 (χ A i) (χ A j))
      --> ⊢ ∫ (x : Space) (y : Space), (2 * (rho f ‖x - nc A‖ * rho f ‖y - nc A‖) - … * ∑ x_1, ao f x_1 (x - nc A) * ao f x_1 (y - nc A)) / ‖x - y‖ = 162 * (1 / ‖nc A - nc A‖) + E2 f
      have K : HI _ (E2 f) := HIsum (s:=Finset.range 5) fun a p => HIsum (s:=Finset.range 5) fun b q => (((KTI ((G' p).rad (G' p)) ((G' q).rad (G' q)) 0 (by simp)).mul 2).sub (KTI ((G' p).rad (G' q)) ((G' p).rad (G' q)) (a/3+b/3) (by simp at p q; omega))).mul (dg a*dg b)
      --> K : HI (fun p => ∑ i ∈ Finset.range 5, ∑ i_1 ∈ Finset.range 5, dg i * dg i_1 * (2 * KT 0 (fun r => f i r * f i r) (fun r => f i_1 r * f i_1 r) p - KT (i / 3 + i_1 / 3) (fun r => f i r * f i_1 r) (fun r => f i r * f i_1 r) p)) (E2 f)
      rw [sub_self,norm_zero,div_zero,mul_zero,zero_add,← K.2,integral_prod _ K.1,← integral_add_right_eq_self _ (nc A)]
      congr 1; ext x; rw [← integral_add_right_eq_self _ (nc A)]; congr 1; ext y
      --> x y : Space  ⊢ (long)
      simp only [add_sub_cancel_right,add_sub_add_right_eq_sub,gam,rho]
      rw [Finset.sum_mul_sum,Finset.sum_mul_sum]; simp only [Finset.mul_sum,← Finset.sum_sub_distrib,Finset.sum_div,KT]; s2; /-> i✝ : ℕ;  x✝¹ : i✝ ∈ Finset.range 5;  j✝ : ℕ;  x✝ : j✝ ∈ Finset.range 5  ⊢ (long) -/ ring
    --> e : ¬A = B  ⊢ … = 162 * (1 / ‖nc A - nc B‖) + 0
    trans ∫ x,18*(rho f ‖x-nc A‖/‖x-nc B‖); swap
    --> ⊢ ∫ (x : Space), 18 * (rho f ‖x - nc A‖ / ‖x - nc B‖) = 162 * (1 / ‖nc A - nc B‖) + 0
    · rw [integral_const_mul,far e]; /-> ⊢ 18 * (9 / ‖nc A - nc B‖) = 162 * (1 / ‖nc A - nc B‖) + 0 -/ ring
    --> ⊢ … = ∫ (x : Space), 18 * (rho f ‖x - nc A‖ / ‖x - nc B‖)
    congr 1; ext x
    --> x : Space  ⊢ ∫ (y : Space), … = …
    rcases sep x e with h|h
    --> h : RR < ‖x - nc A‖
    · simp [az h,rr.z _ h]
    --> h : RR < ‖x - nc B‖
    simp only [az h,zero_mul,Finset.sum_const_zero,mul_zero,sub_zero,mul_div_assoc,integral_const_mul]
    --> ⊢ 2 * (rho f ‖x - nc A‖ * ∫ (a : Space), rho f ‖a - nc B‖ / ‖x - a‖) = 18 * (rho f ‖x - nc A‖ / ‖x - nc B‖)
    have := rr.far (nc B) x h.le
    --> this : ∫ (x_1 : Space), rho f ‖x_1 - nc B‖ / ‖x_1 - x‖ = (∫ (r : ℝ) in 0..RR, 4 * π * r ^ 2 * rho f r) / ‖x - nc B‖
    simp only [norm_sub_rev _ x] at this
    --> this : ∫ (x_1 : Space), rho f ‖x_1 - nc B‖ / ‖x - x_1‖ = (∫ (r : ℝ) in 0..RR, 4 * π * r ^ 2 * rho f r) / ‖x - nc B‖
    rw [this,r9]; /-> ⊢ 2 * (rho f ‖x - nc A‖ * (9 / ‖x - nc B‖)) = 18 * (rho f ‖x - nc A‖ / ‖x - nc B‖) -/ ring
  have one (A) : ∑ i,one1 (χ A i)=∑ i,HH (ll (am i)) (f (ra i))-162*∑ B,1/‖nc A-nc B‖ := by
    have k (B) : ∑ i,∫ x,χ A i x^2/‖x-nc B‖=9*(1/‖nc A-nc B‖)+if A=B then ∑ i,∫ x,ao f i x^2/‖x‖ else 0 := by
      split_ifs with e
      --> e : A = B  ⊢ … = 9 * (1 / ‖nc A - nc B‖) + …
      · subst e; /-> ⊢ ∑ i, ∫ (x : Space), χ A i x ^ 2 / ‖x - nc A‖ = 9 * (1 / ‖nc A - nc A‖) + … -/ simp [χ,fun i => integral_sub_right_eq_self (μ:=volume) (fun x => ao f i x^2/‖x‖) (nc A)]
      --> e : ¬A = B  ⊢ ∑ i, ∫ (x : Space), χ A i x ^ 2 / ‖x - nc B‖ = 9 * (1 / ‖nc A - nc B‖) + 0
      rw [← integral_finset_sum _ fun i _ => int1c ((sm A i).pow 2).continuous (cs2 (cs A i)) _]
      --> ⊢ ∫ (a : Space), ∑ i, χ A i a ^ 2 / ‖a - nc B‖ = 9 * (1 / ‖nc A - nc B‖) + 0
      simp only [← Finset.sum_div,χ,den,far e]; /-> ⊢ 9 / ‖nc A - nc B‖ = 9 * (1 / ‖nc A - nc B‖) + 0 -/ ring
    simp only [one1,← obH (g _),Finset.sum_sub_distrib,← Finset.mul_sum]
    --> ⊢ (∑ x, ∫ (y : Space), gr (χ A x) y) - 18 * ∑ i, ∑ A_1, ∫ (y : Space), χ A i y ^ 2 / ‖y - nc A_1‖ = ((∑ x, ∫ (x_1 : Space), gr (ob (f (ra x)) (am x)) x_1) - 18 * ∑ i, ∫ (x : Space), ob (f (ra i)) (am i) x ^ 2 / ‖x‖) - 162 * ∑ B, 1 / ‖nc A - nc B‖
    rw [Finset.sum_comm]
    --> ⊢ (∑ x, ∫ (y : Space), gr (χ A x) y) - 18 * ∑ y, ∑ x, ∫ (y_1 : Space), χ A x y_1 ^ 2 / ‖y_1 - nc y‖ = …
    have t (i) : ∫ x,gr (χ A i) x=∫ x,gr (ao f i) x := by
      rw [← integral_sub_right_eq_self (gr (ao f i)) (nc A)]; /-> ⊢ ∫ (x : Space), gr (χ A i) x = ∫ (x : Space), gr (ao f i) (x - nc A) ∂volume -/ simp only [gr,χ,fderiv_comp_sub]
    simp only [k,t,Finset.sum_add_distrib,Finset.sum_ite_eq,Finset.mem_univ,if_true,← Finset.mul_sum,ao]; /-> ⊢ … - 18 * (9 * ∑ i, 1 / ‖nc A - nc i‖ + …) = ((∑ x, ∫ (x_1 : Space), gr (ob (f (ra x)) (am x)) x_1) - 18 * ∑ i, ∫ (x : Space), ob (f (ra i)) (am i) x ^ 2 / ‖x‖) - 162 * ∑ i, 1 / ‖nc A - nc i‖ -/ ring
  simp only [Fintype.sum_prod_type,one,Finset.sum_comm (s:=(Finset.univ:Finset (Fin 9))) (t:=(Finset.univ:Finset (Fin 13))),two,nrep,Finset.sum_add_distrib,Finset.sum_sub_distrib,← Finset.mul_sum]
  --> ⊢ 2 * (∑ x, ∑ i, HH (↑(ll (am i))) (f (ra i)) - 162 * ∑ i, ∑ B, 1 / ‖nc i - nc B‖) + (162 * ∑ i, ∑ i_1, 1 / ‖nc i - nc i_1‖ + ∑ x, ∑ x_1, if x = x_1 then E2 f else 0) + 162 * ∑ i, ∑ B, 1 / ‖nc i - nc B‖ = 13 * EA f
  generalize ∑ A,∑ B,1/‖nc A-nc B‖=W
  --> W : ℝ  ⊢ 2 * (… - 162 * W) + (162 * W + …) + 162 * W = 13 * EA f
  simp [EA]; simp [Fin.sum_univ_succ,Finset.sum_range_succ,ra,am,ll,dg]; /-> ⊢ 2 * (13 * (HH 0 (f 0) + (HH 0 (f 1) + (HH 0 (f 2) + (HH 1 (f 3) + (HH 1 (f 3) + (HH 1 (f 3) + (HH 1 (f 4) + (HH 1 (f 4) + HH 1 (f 4))))))))) - 162 * W) + (162 * W + 13 * E2 f) + 162 * W = 13 * (2 * HH 0 (f 0) + 2 * HH 0 (f 1) + 2 * HH 0 (f 2) + 2 * (2 + 1) * HH 1 (f 3) + 2 * (2 + 1) * HH 1 (f 4) + E2 f) -/ ring
theorem main : Facts → Claim (-7172.1683) ∧ ¬Claim (-6845.302) := by
  intro H
  --> H : Facts
  obtain ⟨f,G,O,l⟩ := trial H
  --> f : ℕ → ℝ → ℝ;  G : ∀ a < 5, Good (f a)
  --> O : ∀ a < 5, ∀ b < 5, a / 3 = b / 3 → OV (f a) (f b) = if a = b then 1 else 0
  --> l : 13 * EA f < -6845.302
  obtain ⟨ψ,s,e⟩ := upper G O
  --> ψ : (Fin 234 → Space) → ℝ;  s : (molecule 234 117 nuclei).IsState ψ
  --> e : (molecule 234 117 nuclei).energy ψ = 13 * EA f
  have b : (-7172.1683:ℝ)∈lowerBounds ((molecule 234 117 nuclei).energy '' {ψ | (molecule 234 117 nuclei).IsState ψ}) := by
    rintro _ ⟨φ,h,rfl⟩; /-> φ : (Fin 234 → Space) → ℝ;  h : φ ∈ {ψ | (molecule 234 117 nuclei).IsState ψ}  ⊢ -7172.1683 ≤ (molecule 234 117 nuclei).energy φ -/ exact lower H (n:=233) (by norm_num) h
  exact ⟨le_csInf ⟨_,ψ,s,rfl⟩ b,not_le.2 ((csInf_le ⟨_,b⟩ ⟨ψ,s,e⟩).trans_lt l)⟩
end
```
